# The free energy of CrCl: bounds proved in Lean

## Problem

I want rigorous lower and upper bounds on the Helmholtz free energy of CrCl with its nuclei 4.228 bohr apart in a cavity, −T log Tr exp(−H/T), in hartree. The temperature T is 0.1 hartree, and the trace runs over all states of exactly 41 electrons, with all their spin states. A hard wall, on which the wave function vanishes, keeps the electrons inside a box about the origin, where |x|, |y| and |z| are below 2.9, 4.1 and 4.8 bohr. Otherwise the Hamiltonian is the nonrelativistic Coulomb one, with fixed point nuclei, and the energy includes their repulsion. The Lean file below gives their positions in bohr.

## Result

The exact value is between -1588.08956 and -1493.64193. The bounds differ by 5.9% of the size of the lower one.

## The claim in Lean 4

```lean
import Mathlib

open MeasureTheory

abbrev Space := EuclideanSpace ℝ (Fin 3)

/-- `N` quantum particles: their masses, their potential energy, and a condition on their wave function. -/
structure Particles (N : ℕ) where
  mass : Fin N → ℝ
  potential : (Fin N → Space) → ℝ
  Allowed : ((Fin N → Space) → ℝ) → Prop

def Particles.IsState {N : ℕ} (S : Particles N) (ψ : (Fin N → Space) → ℝ) : Prop :=
  ContDiff ℝ (⊤ : ℕ∞) ψ ∧ HasCompactSupport ψ ∧ S.Allowed ψ ∧ ∫ x, ψ x ^ 2 = 1

noncomputable def kinetic {N : ℕ} (mass : Fin N → ℝ) (ψ : (Fin N → Space) → ℝ)
    (x : Fin N → Space) : ℝ :=
  ∑ i, ∑ k, fderiv ℝ ψ x (Pi.single i (EuclideanSpace.single k 1)) ^ 2 / (2 * mass i)

noncomputable def Particles.energy {N : ℕ} (S : Particles N) (ψ : (Fin N → Space) → ℝ) : ℝ :=
  ∫ x, (kinetic S.mass ψ x + S.potential x * ψ x ^ 2)

noncomputable def Particles.groundEnergy {N : ℕ} (S : Particles N) : ℝ :=
  sInf (S.energy '' {ψ | S.IsState ψ})

/-- The Pauli principle for electrons, of which the first `up` have spin up and the rest spin down. -/
def Pauli {N : ℕ} (up : ℕ) (ψ : (Fin N → Space) → ℝ) : Prop :=
  ∀ i j : Fin N, i ≠ j → (i.val < up ↔ j.val < up) → ∀ x, ψ (x ∘ Equiv.swap i j) = -ψ x

/-- The Coulomb energy of electrons at `x`, among nuclei given as (charge, position). -/
noncomputable def coulomb {N : ℕ} (nuclei : List (ℝ × Space)) (x : Fin N → Space) : ℝ :=
  ∑ i, ((∑ j ∈ Finset.Iio i, 1 / ‖x i - x j‖) - (nuclei.map fun n => n.1 / ‖x i - n.2‖).sum)

/-- The Coulomb repulsion of the nuclei, with each pair counted once. -/
noncomputable def nuclearRepulsion : List (ℝ × Space) → ℝ
  | [] => 0
  | n :: rest => (rest.map fun m => n.1 * m.1 / ‖n.2 - m.2‖).sum + nuclearRepulsion rest

/-- `N` electrons, `up` of them with spin up, among fixed nuclei. -/
noncomputable def molecule (N up : ℕ) (nuclei : List (ℝ × Space)) : Particles N where
  mass _ := 1
  potential x := coulomb nuclei x + nuclearRepulsion nuclei
  Allowed := Pauli up

/-- The same particles, with a further condition on their wave function. -/
def Particles.restrict {N : ℕ} (S : Particles N) (P : ((Fin N → Space) → ℝ) → Prop) : Particles N :=
  { S with Allowed := fun ψ => S.Allowed ψ ∧ P ψ }

/-- The same particles, with `V` added to their potential energy. -/
def Particles.perturb {N : ℕ} (S : Particles N) (V : (Fin N → Space) → ℝ) : Particles N :=
  { S with potential := fun x => S.potential x + V x }

/-- The energy levels, by the min-max principle. They are counted from 0, with multiplicity. -/
noncomputable def Particles.level {N : ℕ} (S : Particles N) (k : ℕ) : ℝ :=
  sInf {E | ∃ ψ : Fin (k + 1) → (Fin N → Space) → ℝ, ∀ c : Fin (k + 1) → ℝ, ∑ a, c a ^ 2 = 1 →
    S.IsState (∑ a, c a • ψ a) ∧ S.energy (∑ a, c a • ψ a) ≤ E}

noncomputable def mean {N : ℕ} (f ψ : (Fin N → Space) → ℝ) : ℝ :=
  ∫ x, f x * ψ x ^ 2

/-- The value of `A` in the ground state, or its least value if there are several: the lower limit of
`A ψ` as the energy of `ψ` tends to the lowest. -/
noncomputable def Particles.groundValue {N : ℕ} (S : Particles N) (A : ((Fin N → Space) → ℝ) → ℝ) : ℝ :=
  sSup {a | ∃ ε > 0, ∀ ψ, S.IsState ψ → S.energy ψ ≤ S.groundEnergy + ε → a ≤ A ψ}

/-- The same particles, kept inside `region` by a hard wall. -/
def Particles.confine {N : ℕ} (S : Particles N) (region : Set Space) : Particles N :=
  S.restrict fun ψ => ∀ x, ψ x ≠ 0 → ∀ i, x i ∈ region

/-- The trace of exp(-H / T), as a supremum over finite orthonormal families of states. -/
noncomputable def Particles.partitionFunction {N : ℕ} (S : Particles N) (T : ℝ) : ℝ :=
  sSup {Z | ∃ (n : ℕ) (ψ : Fin n → (Fin N → Space) → ℝ), (∀ a, S.IsState (ψ a)) ∧
    (∀ a b, a ≠ b → ∫ x, ψ a x * ψ b x = 0) ∧ Z = ∑ a, Real.exp (-S.energy (ψ a) / T)}

noncomputable def nuclei : List (ℝ × Space) :=
  [(24, !₂[0, 0, -1.753]), (17, !₂[0, 0, 2.475])]

def region : Set Space :=
  {r | |r 0| < 2.9 ∧ |r 1| < 4.1 ∧ |r 2| < 4.8}

noncomputable def quantity : ℝ :=
  -0.1 * Real.log (∑ up ∈ Finset.range 42,
    ((molecule 41 up nuclei).confine region).partitionFunction 0.1)

def Claim (bound : ℝ) : Prop :=
  bound ≤ quantity
```

## Numerical facts

These assertions were checked in ball arithmetic. The proof assumes them, as the proposition `Facts` about exact real numbers, with their definitions in the namespace `Numerics`. A body of `...` stands for an array in the certificate.

```python
bits = 7040
def w(k: Nat) -> Real: ...
def s(k: Nat) -> Real: ...
def be(k: Nat, j: Nat) -> Real: ...
def cf(a: Nat, k: Nat, j: Nat) -> Real: ...
def de(a: Nat) -> Real: ...
def mu() -> Real: ...
def th(c: Nat) -> Real: ...
def ep(c: Nat) -> Real: ...
def yy(c: Nat, a: Nat, l: Nat, i: Nat) -> Real: ...
def nd(c: Nat, a: Nat, l: Nat, i: Nat) -> Nat: ...
def nc() -> Nat: ...
def nl() -> Nat: ...
def en(k: Nat) -> Real: ...
def ci(k: Nat) -> Nat: ...
def mo(k: Nat) -> Nat: ...
def limb(i: Nat, j: Nat) -> Real: ...
def Z(a: Nat) -> Real:
    return 24 if a == 0 else 17
# fz is exactly zero. Its wide ball lets exp work at a lower precision, which is faster.
def blur(x: Real) -> Real:
    return (x+1/3)-x-1/3
fz = blur(real(2)**6950)
def ex(x: Real) -> Real:
    return exp(x+fz)
def kk(t: Real, v: Real, d: Real) -> Real:
    return sqrt(2*t/v)**3*ex(-(d**2)/v)
@table(25,20)
def pref(k: Nat, j: Nat) -> Real:
    return sqrt(2*s(k)/(s(k)+be(k,j)))**3
def uu(a: Nat, k: Nat, r: Real) -> Real:
    nr = -(r**2)
    return sum(0 if cf(a,k,j) == 0 else cf(a,k,j)*(pref(k,j)*ex(nr/(s(k)+be(k,j)))) for j in range(20))
def mm(u: Real) -> Real:
    return min(u,1)-min(u,1)**2/2
def gg(i: Nat) -> Real:
    return (ex(i/25000)-1)/100
assert 15 < gg(183000)
assert all(0 <= w(k) and 0 < s(k) and all(0 < be(k,j) and all(0 <= cf(a,k,j) for a in range(2)) for j in range(20)) for k in range(25))
assert all(gg(i+1)*sum(w(k)*ex(-(gg(i)**2)/(2*s(k))) for k in range(25)) <= 1 for i in range(183000))
def rr(i: Nat) -> Real:
    return 2.114*(i/40000)**2
assert all(Z(a)/(2.114+i/5000)-de(a) <= sum(w(k)*uu(a,k,2.114+(i+1)/5000) for k in range(25)) for a in range(2) for i in range(35000))
@table(40001,2,25)
def ut(i: Nat, a: Nat, k: Nat) -> Real:
    return uu(a,k,rr(i))
@table(40000,2)
def Vs(i: Nat, a: Nat) -> Real:
    return sum(w(k)*(ut(i+1,a,k)-mm(ut(i,a,k)+uu(1-a,k,4.228-rr(i+1)))) for k in range(25))-de(1-a)
def WW(c: Nat, a: Nat, i: Nat) -> Real:
    return min(rr(i)**2*(Vs(i,a)-th(c)),rr(i+1)**2*(Vs(i,a)-th(c)))-Z(a)*rr(i+1)
def ric(p: Real, q: Real, y: Real, z: Real) -> Real:
    return max(y+y**2+p*((z-y)/(q-p)),z+z**2+q*((z-y)/(q-p)))
assert all((1-ep(c))/2*(ric(rr(i),rr(i+1),yy(c,a,l,i) if nd(c,a,l,i) == 0 else i/8,yy(c,a,l,i+1))-real(l)*(real(l)+1)) <= WW(c,a,i) for c in range(nc()+1) for a in range(2) for l in range(4) for i in range(40000))
assert all(all(nd(c,a,3,i) == 0 for i in range(40001)) and all(nd(c,a,l,40000) != 0 or 0 <= yy(c,a,l,40000) for l in range(4)) for c in range(nc()+1) for a in range(2))
assert all(0 <= ep(c) and ep(c) < 1 and th(c) <= -de(0)-de(1)-sum(w(k)*mm(uu(0,k,2.114)+uu(1,k,2.114)) for k in range(25)) for c in range(nc()+1))
def lm(m: Nat) -> Nat:
    return 0 if m < 1 else (1 if m < 4 else 2)
def cn(c: Nat) -> Nat:
    return sum(0 if nd(c,a,lm(m),i) == 0 else 1 for a in range(2) for m in range(9) for i in range(40001))
def ct(k: Nat) -> Nat:
    return cn(ci(k))+(2*mo(k)-1)**3
def FF(e: Real) -> Real:
    return log(1+exp(10*(mu()-e)))
assert all(ci(k) < nc()+1 and en(k) <= th(ci(k))+ep(ci(k))*0.197*real(mo(k))**2 for k in range(nl()+1))
assert all(en(k) <= en(k+1) for k in range(nl())) and ct(0) == 0 and cn(nc()) <= 1000 and 0.02 <= ep(nc()) and mu() <= th(nc()) and mu()+4 <= en(nl())
def DD(k: Nat) -> Real:
    return sum(cf(a,k,i)*cf(b,k,j)*kk(s(k),be(k,i)+be(k,j),0 if a == b else 4.228) for a in range(2) for i in range(20) for b in range(2) for j in range(20))
C0 = 408/4.228-sum(w(k)*DD(k) for k in range(25))/2
BB = sum(ct(k+1)*(FF(en(k))-FF(en(k+1))) for k in range(nl()))
assert -1588.08956 <= show(C0+41*mu()-0.2*(BB+0.002)-0.1*log(42))
def big(i: Nat) -> Real:
    return sum(limb(i,j)*real(2)**(48*j) for j in range(50))
@table(11,400)
def pc(p: Nat, i: Nat) -> Real:
    return big(400*p+i)
@table(802)
def wi(i: Nat) -> Real:
    return big(4400+i)
def ls(p: Nat) -> Nat:
    return 0 if p%6 < 3 else (1 if p%6 < 5 else 2)
def Ra(a: Nat) -> Real:
    return 1.93 if a == 0 else 2.298
@table(11,11,800)
def cv(p: Nat, q: Nat, n: Nat) -> Real:
    return sum(pc(p,i)*pc(q,n-i) if i <= n and n-i < 400 else 0 for i in range(400))
assert 0 < wi(0) and all(wi(i)*(2*real(i)+3) == 3*wi(0) for i in range(802))
assert all(p == q or p//6 != q//6 or ls(p) != ls(q) or sum(cv(p,q,n)*wi(ls(p)+n) for n in range(800)) == 0 for p in range(11) for q in range(11))
def ee(p: Nat, q: Nat, n: Nat) -> Nat:
    return ls(p)+ls(q)+2*n
def mom(p: Nat, k: Nat) -> Real:
    return sum(cv(p,p,n)/(real(ee(p,p,n))+k+1) for n in range(800))
assert all(0 < mom(p,2) and sum(pc(p,i) for i in range(400)) == 0 and sum(pc(p,i)*i for i in range(400)) == 0 for p in range(11))
def kin(p: Nat) -> Real:
    return sum(pc(p,i)*pc(p,j)*(real(ls(p)+2*i)*real(ls(p)+2*j)+real(ls(p))*(real(ls(p))+1))/(real(ls(p)+2*i)+real(ls(p)+2*j)+1) for i in range(400) for j in range(400))
def co(l: Nat, m: Nat, k: Nat) -> Real:
    return (1 if k == l+m else 0) if l*m == 0 else ((3 if k == 0 else (6/5 if k == 2 else 0)) if l*m == 1 else ((2 if k == 1 else (9/7 if k == 3 else 0)) if l*m == 2 else (5 if k == 0 else (10/7 if k == 2 or k == 4 else 0))))
def sl(p: Nat, q: Nat, u: Nat, v: Nat, k: Nat) -> Real:
    return sum(cv(p,q,i)*cv(u,v,j)/((real(ee(u,v,j))+k+3)*(real(ee(p,q,i))+ee(u,v,j)+5)) for i in range(800) for j in range(800))
def dg(p: Nat) -> Real:
    return 2*real(ls(p))+1
def oc(p: Nat) -> Real:
    return 0 if p == 5 else 1
def H1(p: Nat) -> Real:
    return dg(p)*(kin(p)/mom(p,2)/Ra(p//6)**2/2-Z(p//6)*(mom(p,1)/mom(p,2)/Ra(p//6))-Z(1-p//6)/4.228)
def JJ(p: Nat, q: Nat) -> Real:
    return dg(p)*dg(q)*((sl(p,p,q,q,0)+sl(q,q,p,p,0))/mom(p,2)/mom(q,2)/Ra(p//6) if p//6 == q//6 else 1/4.228)
def KK(p: Nat, q: Nat) -> Real:
    return 2*sum(0 if co(ls(p),ls(q),k) == 0 else co(ls(p),ls(q),k)*sl(p,q,p,q,k) for k in range(5))/mom(p,2)/mom(q,2)/Ra(p//6) if p//6 == q//6 else 0
EU = 408/4.228+sum((1+oc(p))*H1(p) for p in range(11))+sum((1+oc(p))*(1+oc(q))*JJ(p,q)-(1+oc(p)*oc(q))*KK(p,q) for p in range(11) for q in range(11))/2
assert show(EU) < -1493.64193
```

The certificate's arrays, by value or by size: w: 25; s: 25; be: 25 × 20; cf: 2 × 25 × 20; de = [0.026916973508117677, 0.03319722603885917]; mu = -1.0466456035802838; th: 13; ep = [0.0, 0.0, 0.0, 0.0, 0.0, 0.0, 0.0, 0.0, 0.0, 0.0, 0.0, 0.0, 0.4]; yy: 13 × 2 × 4 × 40001; nd: 13 × 2 × 4 × 40001; nc = 12; nl = 40; en: 41; ci: 41; mo: 41; limb: 5202 × 50.

The calls to `show` printed:

```text
[-1588.089553566959169057025 +/- 3.26e-22]
[-1493.641932173841424035544 +/- 2.09e-22]
```

## Proof

Comments that start with `-->` or `/->` are Lean's own output: what is new in the first goal and its hypotheses before the next tactic, apart from very long entries. In them, … is a subterm that hasn't changed since that goal or hypothesis was last shown.

```lean
set_option maxHeartbeats 1000000 set_option autoImplicit false open MeasureTheory
noncomputable section
open Finset Function
open scoped RealInnerProductSpace
section
variable {H : Type*} [NormedAddCommGroup H] [InnerProductSpace ℝ H] {ι : Type*} [Fintype ι] {e : ι → H}
lemma bes (h : Orthonormal ℝ e) (f : H) : ∑ j, ⟪e j,f⟫^2 ≤ ⟪f,f⟫ := by
  simpa using h.sum_inner_products_le (s:=univ) f
lemma dis (h : Orthonormal ℝ e) (f : H) (c : ι → ℝ) : ⟪f-∑ j,c j•e j,f-∑ j,c j•e j⟫ = ⟪f,f⟫-∑ j,⟪e j,f⟫^2+∑ j,(⟪e j,f⟫-c j)^2 := by
  rw [real_inner_sub_sub_self,h.inner_sum]
  --> ⊢ ⟪f, f⟫ - 2 * ⟪f, ∑ j, c j • e j⟫ + ∑ i, (starRingEnd ℝ) (c i) * c i = …
  simp only [inner_sum,real_inner_smul_right,real_inner_comm f,sub_sq,sum_add_distrib,sum_sub_distrib,mul_sum,conj_trivial]
  --> ⊢ ⟪f, f⟫ - ∑ i, 2 * (c i * ⟪f, e i⟫) + ∑ x, c x * c x = ⟪f, f⟫ - ∑ x, ⟪f, e x⟫ ^ 2 + (∑ x, ⟪f, e x⟫ ^ 2 - ∑ x, 2 * ⟪f, e x⟫ * c x + ∑ x, c x ^ 2)
  simp only [sq,mul_comm,mul_left_comm];/-> ⊢ ⟪f, f⟫ - ∑ x, c x * ⟪f, e x⟫ * 2 + ∑ x, c x * c x = ⟪f, f⟫ - ∑ x, ⟪f, e x⟫ * ⟪f, e x⟫ + (∑ x, ⟪f, e x⟫ * ⟪f, e x⟫ - ∑ x, c x * (⟪f, e x⟫ * 2) + ∑ x, c x * c x) -/ ring
end
class CS {X : Type} [TopologicalSpace X] [MeasurableSpace X] (μ : Measure X) : Prop extends IsProbabilityMeasure μ where
  k : ∃ K, IsCompact K ∧ ∀ᵐ x ∂μ, x∈K
section
variable {X : Type} [NormedAddCommGroup X] [ProperSpace X] [MeasurableSpace X] [BorelSpace X] {μ : Measure X} [CS μ]
lemma CS.r (μ : Measure X) [CS μ] : ∃ K,IsCompact K ∧ μ.restrict K=μ := by
  obtain ⟨K,a,b⟩ := CS.k (μ:=μ)
  --> K : Set X;  a : IsCompact K;  b : ∀ᵐ (x : X) ∂μ, x ∈ K
  exact ⟨K,a,Measure.restrict_eq_self_of_ae_mem b⟩
lemma cint {f : X → ℝ} (h : Continuous f := by fun_prop) : Integrable f μ := by
  obtain ⟨K,a,b⟩ := CS.r μ
  --> K : Set X;  a : IsCompact K;  b : μ.restrict K = μ
  rw [←b];/-> ⊢ Integrable f (μ.restrict K) -/ exact h.continuousOn.integrableOn_compact a
lemma cpar {Y : Type} [NormedAddCommGroup Y] [ProperSpace Y] {f : Y → X → ℝ} (h : Continuous fun p : Y×X => f p.1 p.2) : Continuous fun y => ∫ x,f y x ∂μ := by
  obtain ⟨K,a,b⟩ := CS.r μ
  --> K : Set X;  a : IsCompact K;  b : μ.restrict K = μ
  rw [←b];/-> ⊢ Continuous fun y => ∫ (x : X) in K, f y x ∂μ -/ exact continuous_parametric_integral_of_continuous h a
lemma dpar {f g : ℝ → X → ℝ} (h : ∀ t,Continuous (f t)) (hg : Continuous fun p : ℝ×X => g p.1 p.2) (d : ∀ t x,HasDerivAt (f · x) (g t x) t) (t) : HasDerivAt (fun t => ∫ x,f t x ∂μ) (∫ x,g t x ∂μ) t := …  -- left out, as it's much like another proof
lemma cmem (f : C(X,ℝ)) : MemLp f 2 μ := (memLp_two_iff_integrable_sq f.continuous.aestronglyMeasurable).2 cint
def TL (μ : Measure X) [CS μ] : C(X,ℝ) →ₗ[ℝ] Lp ℝ 2 μ where
  toFun f := (cmem f).toLp f
  map_add' _ _ := rfl
  map_smul' _ _ := rfl
lemma TLi (f g : C(X,ℝ)) : ⟪TL μ f,TL μ g⟫=∫ x,f x*g x ∂μ := by
  rw [L2.inner_def];apply integral_congr_ae
  --> ⊢ (fun a => ⟪↑↑((TL μ) f) a, ↑↑((TL μ) g) a⟫) =ᵐ[μ] fun a => f a * g a
  filter_upwards [(cmem (μ:=μ) f).coeFn_toLp,(cmem (μ:=μ) g).coeFn_toLp] with x a b
  --> x : X;  a : ↑↑(MemLp.toLp ⇑f ⋯) x = f x;  b : ↑↑(MemLp.toLp ⇑g ⋯) x = g x
  --> ⊢ ⟪↑↑((TL μ) f) x, ↑↑((TL μ) g) x⟫ = f x * g x
  change (cmem g).toLp g x*(cmem f).toLp f x=_;/-> ⊢ ↑↑(MemLp.toLp ⇑g ⋯) x * ↑↑(MemLp.toLp ⇑f ⋯) x = f x * g x -/ rw [a,b,mul_comm]
instance csp {n : ℕ} : CS (Measure.pi fun _ : Fin n=>μ) := …  -- left out, as it's much like another proof
end
abbrev Sp := Metric.sphere (0:Space) 1
def s0 : Measure Sp := (volume : Measure Space).toSphere
instance : IsFiniteMeasure s0 := by unfold s0;infer_instance
instance : NeZero s0 := ⟨Measure.toSphere_ne_zero _⟩
def sg : Measure Space := ((s0 Set.univ)⁻¹•s0).map Subtype.val
def cP := s0.real Set.univ
lemma cP0 : 0<cP := measureReal_univ_pos
lemma emb : MeasurableEmbedding (Subtype.val : Sp → Space) := .subtype_coe Metric.isClosed_sphere.measurableSet
lemma sg1 : ∀ᵐ x ∂sg,‖x‖=1 := emb.ae_map_iff.2 (.of_forall fun x=>by simp)
instance : CS sg where
  toIsProbabilityMeasure := Measure.isProbabilityMeasure_map emb.measurable.aemeasurable
  k := ⟨Sp,isCompact_sphere _ _,by simpa using sg1⟩
lemma sgc {f g : Space → ℝ} (h : ∀ x,‖x‖=1 → f x=g x) : ∫ x,f x ∂sg=∫ x,g x ∂sg := integral_congr_ae (sg1.mono h)
lemma polar {f : Space → ℝ} (h : Integrable f) : ∫ x,f x=cP*∫ r in Set.Ioi (0:ℝ),r^2*∫ x,f (r•x) ∂sg := by
  have m := (volume : Measure Space).measurePreserving_homeomorphUnitSphereProd
  --> m : MeasurePreserving (⇑(homeomorphUnitSphereProd Space)) (Measure.comap Subtype.val volume) (volume.toSphere.prod (Measure.volumeIoiPow (Module.finrank ℝ Space - 1)))
  let F : Sp×Set.Ioi (0:ℝ) → ℝ := fun p=>f (p.2.1•p.1.1)
  have e (x) : F (homeomorphUnitSphereProd Space x)=f x := by
    have : ‖x.1‖≠0 := norm_ne_zero_iff.2 x.2
    simp [F,smul_smul,this]
  have ms := (measurableSet_singleton (0:Space)).compl
  --> ms : MeasurableSet {0}ᶜ
  have i := (m.integrable_comp_emb (Homeomorph.measurableEmbedding _) (g:=F)).1 (by
    --> ⊢ Integrable (F ∘ ⇑(homeomorphUnitSphereProd Space)) (Measure.comap Subtype.val volume)
    simp only [comp_def,e];/-> ⊢ Integrable (fun x => f ↑x) (Measure.comap Subtype.val volume) -/ exact (integrableOn_iff_comap_subtypeVal ms).1 h.integrableOn)
  --> i : Integrable F (volume.toSphere.prod (Measure.volumeIoiPow (Module.finrank ℝ Space - 1)))
  have a := m.integral_comp (Homeomorph.measurableEmbedding _) F
  --> a : ∫ (x : ↑{0}ᶜ), F ((homeomorphUnitSphereProd Space) x) ∂Measure.comap Subtype.val volume = ∫ (y : ↑(Metric.sphere 0 1) × ↑(Set.Ioi 0)), F y ∂volume.toSphere.prod (Measure.volumeIoiPow (Module.finrank ℝ Space - 1))
  simp only [e] at a
  --> a : ∫ (x : ↑{0}ᶜ), f ↑x ∂Measure.comap Subtype.val volume = …
  rw [integral_subtype_comap ms,restrict_compl_singleton,integral_prod_symm _ i] at a
  --> a : ∫ (x : Space), f x ∂volume = ∫ (y : ↑(Set.Ioi 0)), ∫ (x : ↑Sp), F (x, y) ∂volume.toSphere ∂Measure.volumeIoiPow (Module.finrank ℝ Space - 1)
  rw [a,←integral_const_mul,←integral_subtype_comap measurableSet_Ioi]
  --> ⊢ ∫ (y : ↑(Set.Ioi 0)), ∫ (x : ↑Sp), F (x, y) ∂volume.toSphere ∂Measure.volumeIoiPow (Module.finrank ℝ Space - 1) = ∫ (x : ↑(Set.Ioi 0)), cP * (↑x ^ 2 * ∫ (x_1 : Space), f (↑x • x_1) ∂sg) ∂Measure.comap Subtype.val volume
  simp only [Measure.volumeIoiPow,ENNReal.ofReal]
  --> ⊢ (∫ (y : ↑(Set.Ioi 0)), … ∂(Measure.comap Subtype.val volume).withDensity fun r => ↑(↑r ^ (Module.finrank ℝ Space - 1)).toNNReal) = …
  rw [integral_withDensity_eq_integral_smul (by fun_prop)]
  --> ⊢ ∫ (x : ↑(Set.Ioi 0)), (↑x ^ (Module.finrank ℝ Space - 1)).toNNReal • ∫ (x_1 : ↑Sp), F (x_1, x) ∂volume.toSphere ∂Measure.comap Subtype.val volume = …
  congr 1;ext r
  --> r : ↑(Set.Ioi 0)
  --> ⊢ (↑r ^ (Module.finrank ℝ Space - 1)).toNNReal • ∫ (x : ↑Sp), F (x, r) ∂volume.toSphere = cP * (↑r ^ 2 * ∫ (x : Space), f (↑r • x) ∂sg)
  rw [sg,emb.integral_map,integral_smul_measure,ENNReal.toReal_inv]
  --> ⊢ … = cP * (↑r ^ 2 * (s0 Set.univ).toReal⁻¹ • ∫ (x : { x // x ∈ Sp }), f (↑r • ↑x) ∂s0)
  change _=cP*(_*(cP⁻¹*_))
  --> ⊢ … = cP * (↑r ^ 2 * (cP⁻¹ * …))
  have := cP0
  --> this : 0 < cP
  simp [NNReal.smul_def,sq_nonneg,F,s0];/-> ⊢ ↑r ^ 2 * ∫ (x : ↑Sp), f (↑r • ↑x) ∂volume.toSphere = cP * (↑r ^ 2 * (cP⁻¹ * ∫ (x : { x // x ∈ Sp }), f (↑r • ↑x) ∂volume.toSphere)) -/ field_simp
lemma sgi (U : Space ≃ₗᵢ[ℝ] Space) : MeasurePreserving U sg sg := by
  have m := U.continuous.measurable
  --> m : Measurable ⇑U
  refine ⟨m,Measure.ext fun s hs=>?_⟩
  --> s : Set Space;  hs : MeasurableSet s  ⊢ (Measure.map (⇑U) sg) s = sg s
  rw [Measure.map_apply m hs]
  --> ⊢ sg (⇑U ⁻¹' s) = sg s
  simp only [sg,emb.map_apply,Measure.smul_apply];congr 1
  --> ⊢ s0 (Subtype.val ⁻¹' ⇑U ⁻¹' s) = s0 (Subtype.val ⁻¹' s)
  rw [s0,Measure.toSphere_apply' _ (emb.measurable hs),Measure.toSphere_apply' _ (emb.measurable (m hs))];congr 1
  --> ⊢ volume (Set.Ioo 0 1 • Subtype.val '' Subtype.val ⁻¹' ⇑U ⁻¹' s) = volume (Set.Ioo 0 1 • Subtype.val '' Subtype.val ⁻¹' s)
  symm;rw [←U.measurePreserving.measure_preimage_emb U.toHomeomorph.measurableEmbedding];congr 1
  --> ⊢ ⇑U ⁻¹' … = Set.Ioo 0 1 • Subtype.val '' Subtype.val ⁻¹' ⇑U ⁻¹' s
  ext x;simp only [Subtype.image_preimage_coe,Set.mem_preimage,Set.mem_smul]
  --> x : Space
  --> ⊢ (∃ x_1 ∈ Set.Ioo 0 1, ∃ y ∈ Metric.sphere 0 1 ∩ s, x_1 • y = U x) ↔ ∃ x_1 ∈ Set.Ioo 0 1, ∃ y ∈ Metric.sphere 0 1 ∩ ⇑U ⁻¹' s, x_1 • y = x
  constructor
  --> ⊢ (∃ x_1 ∈ Set.Ioo 0 1, ∃ y ∈ Metric.sphere 0 1 ∩ s, x_1 • y = U x) → ∃ x_1 ∈ Set.Ioo 0 1, ∃ y ∈ Metric.sphere 0 1 ∩ ⇑U ⁻¹' s, x_1 • y = x
  · rintro ⟨r,a,y,b,c⟩;/-> r : ℝ;  a : r ∈ Set.Ioo 0 1;  y : Space;  b : y ∈ Metric.sphere 0 1 ∩ s;  c : r • y = U x -/ exact ⟨r,a,U.symm y,by simpa using b,U.injective (by simpa using c)⟩
  --> ⊢ (∃ x_1 ∈ Set.Ioo 0 1, …) → ∃ x_1 ∈ Set.Ioo 0 1, ∃ y ∈ Metric.sphere 0 1 ∩ s, x_1 • y = U x
  · rintro ⟨r,a,y,b,rfl⟩;/-> r : ℝ;  a : r ∈ Set.Ioo 0 1;  y : Space;  b : y ∈ Metric.sphere 0 1 ∩ ⇑U ⁻¹' s  ⊢ ∃ x ∈ Set.Ioo 0 1, ∃ y_1 ∈ Metric.sphere 0 1 ∩ s, x • y_1 = U (r • y) -/ exact ⟨r,a,U y,by simpa using b,by simp⟩
lemma nsq (x : Space) : ‖x‖^2=x 0^2+x 1^2+x 2^2 := by simp [EuclideanSpace.norm_sq_eq,Fin.sum_univ_three]
lemma inn (x y : Space) : ⟪x,y⟫=x 0*y 0+x 1*y 1+x 2*y 2 := by simp [PiLp.inner_apply,Fin.sum_univ_three,mul_comm]
abbrev e3 (k : Fin 3) : Space := EuclideanSpace.single k 1
def Jv (k : Fin 3) (x : Space) : Space := x (k+1)•e3 (k+2)-x (k+2)•e3 (k+1)
@[fun_prop] lemma Jc (k) : Continuous (Jv k) := by unfold Jv;fun_prop
lemma rot {f : Space → ℝ} (h : ContDiff ℝ 1 f) (k) : ∫ x,fderiv ℝ f x (Jv k x) ∂sg=0 := by
  have c := h.continuous
  --> c : Continuous f
  have c' := h.continuous_fderiv one_ne_zero
  --> c' : Continuous (fderiv ℝ f)
  let R (t : ℝ) (x) := x+t.sin•Jv k x+(1-t.cos)•Jv k (Jv k x)
  have a (t) : ∫ x,f (R t x) ∂sg=∫ x,f x ∂sg := by
    let j : Space →ₗ[ℝ] Space := ⟨⟨Jv k,by intros;simp only [Jv,PiLp.add_apply];module⟩,by intros;simp only [Jv,PiLp.smul_apply,smul_eq_mul,RingHom.id_apply];/-> x✝ : Space  ⊢ (m✝ * x✝.ofLp (k + 1)) • e3 (k + 2) - (m✝ * x✝.ofLp (k + 2)) • e3 (k + 1) = m✝ • (x✝.ofLp (k + 1) • e3 (k + 2) - x✝.ofLp (k + 2) • e3 (k + 1)) -/ module⟩
    let U : Space →ₗᵢ[ℝ] Space := ⟨.id+t.sin•j+(1-t.cos)•j.comp j,fun x=>by
      --> x : Space  ⊢ ‖(LinearMap.id + Real.sin t • j + (1 - Real.cos t) • j ∘ₗ j) x‖ = ‖x‖
      change ‖R t x‖=_
      --> ⊢ ‖R t x‖ = ‖x‖
      rw [←sq_eq_sq₀ (norm_nonneg _) (norm_nonneg _),nsq,nsq]
      --> ⊢ (R t x).ofLp 0 ^ 2 + (R t x).ofLp 1 ^ 2 + (R t x).ofLp 2 ^ 2 = x.ofLp 0 ^ 2 + x.ofLp 1 ^ 2 + x.ofLp 2 ^ 2
      have := Real.sin_sq_add_cos_sq t
      --> this : Real.sin t ^ 2 + Real.cos t ^ 2 = 1
      fin_cases k <;> simp [R,Jv] <;> grind⟩
    exact (sgi (U.toLinearIsometryEquiv rfl)).integral_comp (U.toLinearIsometryEquiv rfl).toHomeomorph.measurableEmbedding f
  have d := dpar (μ:=sg) (f:=fun t x=>f (R t x)) (g:=fun t x=>fderiv ℝ f (R t x) (t.cos•Jv k x+(- -t.sin)•Jv k (Jv k x))) (by intro t;unfold R;fun_prop) (by unfold R;fun_prop) (fun t x=>(h.differentiable one_ne_zero _).hasFDerivAt.comp_hasDerivAt t ((((Real.hasDerivAt_sin t).smul_const _).const_add x).fun_add (((Real.hasDerivAt_cos t).const_sub 1).smul_const _))) 0
  --> d : HasDerivAt (fun t => ∫ (x : Space), f (R t x) ∂sg) (∫ (x : Space), (fderiv ℝ f (R 0 x)) (Real.cos 0 • Jv k x + - -Real.sin 0 • Jv k (Jv k x)) ∂sg) 0
  simp only [a] at d
  --> d : HasDerivAt (fun t => ∫ (x : Space), f x ∂sg) … 0
  simpa [R] using d.unique (hasDerivAt_const _ _)
section
open MvPolynomial
abbrev Po := MvPolynomial (Fin 3) ℝ
def ev : Po →ₐ[ℝ] C(Space,ℝ) := aeval fun i=>⟨fun x=>x i,by fun_prop⟩
@[simp] lemma evX (i x) : ev (X i) x=x i := by simp [ev]
@[simp] lemma evC (i x) : ev (C i) x=i := by simp [ev]
@[simp] lemma evN (n : ℕ) [n.AtLeastTwo] (x) : ev (ofNat(n)) x=ofNat(n) := by rw [map_ofNat];/-> ⊢ (OfNat.ofNat n) x = OfNat.ofNat n -/ rfl
@[fun_prop] lemma evs (p) {n} : ContDiff ℝ n (fun x=>ev p x) := by
  induction p using MvPolynomial.induction_on <;> simp only [evC,map_add,map_mul,ContinuousMap.add_apply,ContinuousMap.mul_apply,evX] <;> fun_prop
lemma evf (p x) : DifferentiableAt ℝ (ev p) x := (evs p).differentiable one_ne_zero x
lemma evd (p x v) : fderiv ℝ (ev p) x v=∑ i,v i*ev (pderiv i p) x := by
  induction p using MvPolynomial.induction_on with
  --> a : ℝ  ⊢ (fderiv ℝ (⇑(ev (C a))) x) v = ∑ i, v.ofLp i * (ev ((pderiv i) (C a))) x
  | C a => rw [show ⇑(ev (C a))=fun _=>a from _root_.funext (evC a)];/-> ⊢ (fderiv ℝ (fun x => a) x) v = ∑ i, v.ofLp i * (ev ((pderiv i) (C a))) x -/ simp
  --> p q : MvPolynomial (Fin 3) ℝ;  a : (fderiv ℝ (⇑(ev p)) x) v = ∑ i, v.ofLp i * (ev ((pderiv i) p)) x
  --> b : (fderiv ℝ (⇑(ev q)) x) v = ∑ i, v.ofLp i * (ev ((pderiv i) q)) x
  --> ⊢ (fderiv ℝ (⇑(ev (p + q))) x) v = ∑ i, v.ofLp i * (ev ((pderiv i) (p + q))) x
  | add p q a b => simp [fderiv_add (evf _ _) (evf _ _),a,b,mul_add,sum_add_distrib]
  | mul_X p i a =>
    --> p : MvPolynomial (Fin 3) ℝ;  i : Fin 3
    --> a : (fderiv ℝ (⇑(ev p)) x) v = ∑ i, v.ofLp i * (ev ((pderiv i) p)) x
    --> ⊢ (fderiv ℝ (⇑(ev (p * X i))) x) v = ∑ i_1, v.ofLp i_1 * (ev ((pderiv i_1) (p * X i))) x
    rw [map_mul,ContinuousMap.coe_mul,fderiv_mul (evf _ _) (evf _ _),show ⇑(ev (X i))=EuclideanSpace.proj (𝕜:=ℝ) i from _root_.funext (evX i),ContinuousLinearMap.fderiv]
    --> ⊢ ((ev p) x • EuclideanSpace.proj i + (EuclideanSpace.proj i) x • fderiv ℝ (⇑(ev p)) x) v = …
    fin_cases i <;> simp [a,Fin.sum_univ_three] <;> ring
def LP (k : Fin 3) : Derivation ℝ Po Po := (X (k+1):Po)•pderiv (k+2)-(X (k+2):Po)•pderiv (k+1)
lemma LPa (k p) : LP k p=X (k+1)*pderiv (k+2) p-X (k+2)*pderiv (k+1) p := rfl
def LL : Module.End ℝ Po := -∑ k,(LP k).toLinearMap.comp (LP k).toLinearMap
lemma LLa (p) : LL p= -∑ k,LP k (LP k p) := by simp [LL]
lemma evL (p k x) : fderiv ℝ (ev p) x (Jv k x)=ev (LP k p) x := by
  simp only [Jv,map_sub,map_smul];/-> ⊢ x.ofLp (k + 1) • (fderiv ℝ (⇑(ev p)) x) (e3 (k + 2)) - x.ofLp (k + 2) • (fderiv ℝ (⇑(ev p)) x) (e3 (k + 1)) = (ev ((LP k) p)) x -/ simp [evd,LPa]
def TP := (TL sg).comp ev.toLinearMap
lemma TPa (p) : TP p=TL sg (ev p) := rfl
lemma TPi (p q) : ⟪TP p,TP q⟫=∫ x,ev p x*ev q x ∂sg := TLi _ _
lemma parts {f : Space → ℝ} (h : ContDiff ℝ 1 f) (k p) : ∫ x,f x*ev (LP k p) x ∂sg= -∫ x,fderiv ℝ f x (Jv k x)*ev p x ∂sg := by
  have c := h.continuous
  --> c : Continuous f
  have c' := h.continuous_fderiv one_ne_zero
  --> c' : Continuous (fderiv ℝ f)
  rw [eq_neg_iff_add_eq_zero,←integral_add cint cint,←rot (h.mul (evs p)) k]
  --> ⊢ ∫ (a : Space), f a * (ev ((LP k) p)) a + (fderiv ℝ f a) (Jv k a) * (ev p) a ∂sg = ∫ (x : Space), (fderiv ℝ (fun x => f x * (ev p) x) x) (Jv k x) ∂sg
  congr 1;ext x
  --> x : Space
  --> ⊢ f x * (ev ((LP k) p)) x + (fderiv ℝ f x) (Jv k x) * (ev p) x = (fderiv ℝ (fun x => f x * (ev p) x) x) (Jv k x)
  rw [fderiv_fun_mul (h.differentiable one_ne_zero x) (evf p x)];/-> ⊢ … = (f x • fderiv ℝ (⇑(ev p)) x + (ev p) x • fderiv ℝ f x) (Jv k x) -/ simp [evL,mul_comm]
lemma LLs (p q) : ⟪TP p,TP (LL q)⟫=⟪TP (LL p),TP q⟫ := by
  have this (k p q) : ⟪TP p,TP (LP k q)⟫= -⟪TP (LP k p),TP q⟫ := by
    rw [TPi,TPi,parts (evs p)];/-> ⊢ -∫ (x : Space), (fderiv ℝ (fun x => (ev p) x) x) (Jv k x) * (ev q) x ∂sg = -∫ (x : Space), (ev ((LP k) p)) x * (ev q) x ∂sg -/ simp only [←evL]
  simp [LLa,inner_sum,sum_inner,this]
lemma LLo {p q} {a b : ℝ} (h : LL p=a•p) (g : LL q=b•q) (n : a≠b) : ⟪TP p,TP q⟫=0 := by
  have := LLs p q
  --> this : ⟪TP p, TP (LL q)⟫ = ⟪TP (LL p), TP q⟫
  simpa [h,g,real_inner_smul_left,real_inner_smul_right,n.symm] using this
lemma LL0 (p) : ∫ x,ev (LL p) x ∂sg=0 := by
  have := LLs 1 p
  --> this : ⟪TP 1, TP (LL p)⟫ = ⟪TP (LL 1), TP p⟫
  rw [TPi,TPi,LLa 1] at this;/-> this : ∫ (x : Space), (ev 1) x * (ev (LL p)) x ∂sg = ∫ (x : Space), (ev (-∑ k, (LP k) ((LP k) 1))) x * (ev p) x ∂sg -/ simpa using this
def r2 : Po := X 0^2+X 1^2+X 2^2
lemma evr (x) : ev r2 x=‖x‖^2 := by simp [r2,nsq]
def mn (a b c : ℕ) : Po := X 0^a*X 1^b*X 2^c
def la (n : ℕ) : ℝ := n*(n+1)
lemma lam : StrictMono la := fun a b h=>by unfold la;gcongr
lemma LLm (a b c) : LL (mn a b c)=la (a+b+c)•mn a b c-r2*((a*(a-1):ℝ)•mn (a-2) b c+(b*(b-1):ℝ)•mn a (b-2) c+(c*(c-1):ℝ)•mn a b (c-2)) := by
  have d0 (a b c) : pderiv 0 (mn a b c)=(a:ℝ)•mn (a-1) b c := by simp [mn,smul_eq_C_mul];/-> ⊢ X 2 ^ c * (X 1 ^ b * (↑a * X 0 ^ (a - 1))) = ↑a * (X 0 ^ (a - 1) * X 1 ^ b * X 2 ^ c) -/ ring
  have d1 (a b c) : pderiv 1 (mn a b c)=(b:ℝ)•mn a (b-1) c := by simp [mn,smul_eq_C_mul];/-> ⊢ X 2 ^ c * (X 0 ^ a * (↑b * X 1 ^ (b - 1))) = ↑b * (X 0 ^ a * X 1 ^ (b - 1) * X 2 ^ c) -/ ring
  have d2 (a b c) : pderiv 2 (mn a b c)=(c:ℝ)•mn a b (c-1) := by simp [mn,smul_eq_C_mul];/-> ⊢ X 0 ^ a * X 1 ^ b * (↑c * X 2 ^ (c - 1)) = ↑c * (X 0 ^ a * X 1 ^ b * X 2 ^ (c - 1)) -/ ring
  simp [LLa,LPa,Fin.sum_univ_three,d0,d1,d2]
  rcases a with _|_|a <;> rcases b with _|_|b <;> rcases c with _|_|c <;> simp [mn,r2,la,smul_eq_C_mul,map_ofNat] <;> ring
def M3 (a b c : ℕ) := ∫ x,ev (mn a b c) x ∂sg
def IP : Po →ₗ[ℝ] ℝ := (innerₛₗ ℝ (TP 1)).comp TP
lemma IPa (p) : IP p=∫ x,ev p x ∂sg := by change ⟪TP 1,TP p⟫=_;/-> ⊢ ⟪TP 1, TP p⟫ = ∫ (x : Space), (ev p) x ∂sg -/ simp [TPi]
lemma TPe {p q} (h : ∀ x : Space,x 0^2+x 1^2+x 2^2=1 → ev p x=ev q x) : TP p=TP q :=
  MemLp.toLp_congr (cmem _) (cmem _) (sg1.mono fun x a=>h x (by simp [←nsq,a]))
lemma TPr (p) : TP (r2*p)=TP p := TPe fun x h=>by simp [r2,h]
lemma IPm (a b c) (h : 0<a+b+c) : IP (mn a b c)=((a*(a-1):ℝ)*IP (mn (a-2) b c)+(b*(b-1):ℝ)*IP (mn a (b-2) c)+(c*(c-1):ℝ)*IP (mn a b (c-2)))/la (a+b+c) := by
  have e (p) : IP (r2*p)=IP p := by simp [IP,TPr]
  have := LL0 (mn a b c)
  --> this : ∫ (x : Space), (ev (LL (mn a b c))) x ∂sg = 0
  rw [←IPa,LLm,map_sub,e] at this
  --> this : IP (la (a + b + c) • mn a b c) - IP ((↑a * (↑a - 1)) • mn (a - 2) b c + (↑b * (↑b - 1)) • mn a (b - 2) c + (↑c * (↑c - 1)) • mn a b (c - 2)) = 0
  simp only [map_add,map_smul,smul_eq_mul] at this
  --> this : la (a + b + c) * IP (mn a b c) - (↑a * (↑a - 1) * IP (mn (a - 2) b c) + ↑b * (↑b - 1) * IP (mn a (b - 2) c) + ↑c * (↑c - 1) * IP (mn a b (c - 2))) = 0
  rw [eq_div_iff (by unfold la;generalize a+b+c=n at h;positivity)];/-> ⊢ IP (mn a b c) * la (a + b + c) = … + ↑c * (↑c - 1) * IP (mn a b (c - 2)) -/ linarith
def yp : Fin 9 → Po := ![mn 0 0 0,mn 1 0 0,mn 0 1 0,mn 0 0 1,mn 1 1 0,mn 1 0 1,mn 0 1 1,mn 2 0 0-mn 0 2 0,(3:ℝ)•mn 0 0 2-(mn 2 0 0+mn 0 2 0+mn 0 0 2)]
def nu : Fin 9 → ℝ := ![1,3,3,3,15,15,15,15/4,5/4]
def ll : Fin 9 → ℕ := ![0,1,1,1,2,2,2,2,2]
lemma ll3 : ∀ m,ll m<3 := by decide
lemma nu0 (m) : 0<nu m := by fin_cases m <;> norm_num [nu]
def Y (m) := √(nu m)•yp m
lemma YL (m) : LL (Y m)=la (ll m)•Y m := by
  rw [Y,map_smul,smul_comm];congr 1
  --> ⊢ LL (yp m) = la (ll m) • yp m
  fin_cases m <;> simp [yp,ll,LLm] <;> simp [la,mn,r2,smul_eq_C_mul,map_ofNat] <;> ring
lemma Yo : Orthonormal ℝ fun m=>TP (Y m) := by
  have m000 : IP (mn 0 0 0)=1 := by simp [IPa,mn]
  have m001 : IP (mn 0 0 1)=0 := by rw [IPm _ _ _ (by decide)];/-> ⊢ (↑0 * (↑0 - 1) * IP (mn (0 - 2) 0 1) + ↑0 * (↑0 - 1) * IP (mn 0 (0 - 2) 1) + ↑1 * (↑1 - 1) * IP (mn 0 0 (1 - 2))) / la (0 + 0 + 1) = 0 -/ norm_num [la]
  have m002 : IP (mn 0 0 2)=1/3 := by rw [IPm _ _ _ (by decide)];/-> ⊢ (↑0 * (↑0 - 1) * IP (mn (0 - 2) 0 2) + ↑0 * (↑0 - 1) * IP (mn 0 (0 - 2) 2) + ↑2 * (↑2 - 1) * IP (mn 0 0 (2 - 2))) / la (0 + 0 + 2) = 1 / 3 -/ norm_num [la,m000]
  have m003 : IP (mn 0 0 3)=0 := by rw [IPm _ _ _ (by decide)];/-> ⊢ (↑0 * (↑0 - 1) * IP (mn (0 - 2) 0 3) + ↑0 * (↑0 - 1) * IP (mn 0 (0 - 2) 3) + ↑3 * (↑3 - 1) * IP (mn 0 0 (3 - 2))) / la (0 + 0 + 3) = 0 -/ norm_num [la,m001]
  have m004 : IP (mn 0 0 4)=1/5 := by rw [IPm _ _ _ (by decide)];/-> ⊢ (↑0 * (↑0 - 1) * IP (mn (0 - 2) 0 4) + ↑0 * (↑0 - 1) * IP (mn 0 (0 - 2) 4) + ↑4 * (↑4 - 1) * IP (mn 0 0 (4 - 2))) / la (0 + 0 + 4) = 1 / 5 -/ norm_num [la,m002]
  have m010 : IP (mn 0 1 0)=0 := by rw [IPm _ _ _ (by decide)];/-> ⊢ (↑0 * (↑0 - 1) * IP (mn (0 - 2) 1 0) + ↑1 * (↑1 - 1) * IP (mn 0 (1 - 2) 0) + ↑0 * (↑0 - 1) * IP (mn 0 1 (0 - 2))) / la (0 + 1 + 0) = 0 -/ norm_num [la]
  have m011 : IP (mn 0 1 1)=0 := by rw [IPm _ _ _ (by decide)];/-> ⊢ (↑0 * (↑0 - 1) * IP (mn (0 - 2) 1 1) + ↑1 * (↑1 - 1) * IP (mn 0 (1 - 2) 1) + ↑1 * (↑1 - 1) * IP (mn 0 1 (1 - 2))) / la (0 + 1 + 1) = 0 -/ norm_num [la]
  have m012 : IP (mn 0 1 2)=0 := by rw [IPm _ _ _ (by decide)];/-> ⊢ (↑0 * (↑0 - 1) * IP (mn (0 - 2) 1 2) + ↑1 * (↑1 - 1) * IP (mn 0 (1 - 2) 2) + ↑2 * (↑2 - 1) * IP (mn 0 1 (2 - 2))) / la (0 + 1 + 2) = 0 -/ norm_num [la,m010]
  have m013 : IP (mn 0 1 3)=0 := by rw [IPm _ _ _ (by decide)];/-> ⊢ (↑0 * (↑0 - 1) * IP (mn (0 - 2) 1 3) + ↑1 * (↑1 - 1) * IP (mn 0 (1 - 2) 3) + ↑3 * (↑3 - 1) * IP (mn 0 1 (3 - 2))) / la (0 + 1 + 3) = 0 -/ norm_num [la,m011]
  have m020 : IP (mn 0 2 0)=1/3 := by rw [IPm _ _ _ (by decide)];/-> ⊢ (↑0 * (↑0 - 1) * IP (mn (0 - 2) 2 0) + ↑2 * (↑2 - 1) * IP (mn 0 (2 - 2) 0) + ↑0 * (↑0 - 1) * IP (mn 0 2 (0 - 2))) / la (0 + 2 + 0) = 1 / 3 -/ norm_num [la,m000]
  have m021 : IP (mn 0 2 1)=0 := by rw [IPm _ _ _ (by decide)];/-> ⊢ (↑0 * (↑0 - 1) * IP (mn (0 - 2) 2 1) + ↑2 * (↑2 - 1) * IP (mn 0 (2 - 2) 1) + ↑1 * (↑1 - 1) * IP (mn 0 2 (1 - 2))) / la (0 + 2 + 1) = 0 -/ norm_num [la,m001]
  have m022 : IP (mn 0 2 2)=1/15 := by rw [IPm _ _ _ (by decide)];/-> ⊢ (↑0 * (↑0 - 1) * IP (mn (0 - 2) 2 2) + ↑2 * (↑2 - 1) * IP (mn 0 (2 - 2) 2) + ↑2 * (↑2 - 1) * IP (mn 0 2 (2 - 2))) / la (0 + 2 + 2) = 1 / 15 -/ norm_num [la,m002,m020]
  have m030 : IP (mn 0 3 0)=0 := by rw [IPm _ _ _ (by decide)];/-> ⊢ (↑0 * (↑0 - 1) * IP (mn (0 - 2) 3 0) + ↑3 * (↑3 - 1) * IP (mn 0 (3 - 2) 0) + ↑0 * (↑0 - 1) * IP (mn 0 3 (0 - 2))) / la (0 + 3 + 0) = 0 -/ norm_num [la,m010]
  have m031 : IP (mn 0 3 1)=0 := by rw [IPm _ _ _ (by decide)];/-> ⊢ (↑0 * (↑0 - 1) * IP (mn (0 - 2) 3 1) + ↑3 * (↑3 - 1) * IP (mn 0 (3 - 2) 1) + ↑1 * (↑1 - 1) * IP (mn 0 3 (1 - 2))) / la (0 + 3 + 1) = 0 -/ norm_num [la,m011]
  have m040 : IP (mn 0 4 0)=1/5 := by rw [IPm _ _ _ (by decide)];/-> ⊢ (↑0 * (↑0 - 1) * IP (mn (0 - 2) 4 0) + ↑4 * (↑4 - 1) * IP (mn 0 (4 - 2) 0) + ↑0 * (↑0 - 1) * IP (mn 0 4 (0 - 2))) / la (0 + 4 + 0) = 1 / 5 -/ norm_num [la,m020]
  have m100 : IP (mn 1 0 0)=0 := by rw [IPm _ _ _ (by decide)];/-> ⊢ (↑1 * (↑1 - 1) * IP (mn (1 - 2) 0 0) + ↑0 * (↑0 - 1) * IP (mn 1 (0 - 2) 0) + ↑0 * (↑0 - 1) * IP (mn 1 0 (0 - 2))) / la (1 + 0 + 0) = 0 -/ norm_num [la]
  have m101 : IP (mn 1 0 1)=0 := by rw [IPm _ _ _ (by decide)];/-> ⊢ (↑1 * (↑1 - 1) * IP (mn (1 - 2) 0 1) + ↑0 * (↑0 - 1) * IP (mn 1 (0 - 2) 1) + ↑1 * (↑1 - 1) * IP (mn 1 0 (1 - 2))) / la (1 + 0 + 1) = 0 -/ norm_num [la]
  have m102 : IP (mn 1 0 2)=0 := by rw [IPm _ _ _ (by decide)];/-> ⊢ (↑1 * (↑1 - 1) * IP (mn (1 - 2) 0 2) + ↑0 * (↑0 - 1) * IP (mn 1 (0 - 2) 2) + ↑2 * (↑2 - 1) * IP (mn 1 0 (2 - 2))) / la (1 + 0 + 2) = 0 -/ norm_num [la,m100]
  have m103 : IP (mn 1 0 3)=0 := by rw [IPm _ _ _ (by decide)];/-> ⊢ (↑1 * (↑1 - 1) * IP (mn (1 - 2) 0 3) + ↑0 * (↑0 - 1) * IP (mn 1 (0 - 2) 3) + ↑3 * (↑3 - 1) * IP (mn 1 0 (3 - 2))) / la (1 + 0 + 3) = 0 -/ norm_num [la,m101]
  have m110 : IP (mn 1 1 0)=0 := by rw [IPm _ _ _ (by decide)];/-> ⊢ (↑1 * (↑1 - 1) * IP (mn (1 - 2) 1 0) + ↑1 * (↑1 - 1) * IP (mn 1 (1 - 2) 0) + ↑0 * (↑0 - 1) * IP (mn 1 1 (0 - 2))) / la (1 + 1 + 0) = 0 -/ norm_num [la]
  have m111 : IP (mn 1 1 1)=0 := by rw [IPm _ _ _ (by decide)];/-> ⊢ (↑1 * (↑1 - 1) * IP (mn (1 - 2) 1 1) + ↑1 * (↑1 - 1) * IP (mn 1 (1 - 2) 1) + ↑1 * (↑1 - 1) * IP (mn 1 1 (1 - 2))) / la (1 + 1 + 1) = 0 -/ norm_num [la]
  have m112 : IP (mn 1 1 2)=0 := by rw [IPm _ _ _ (by decide)];/-> ⊢ (↑1 * (↑1 - 1) * IP (mn (1 - 2) 1 2) + ↑1 * (↑1 - 1) * IP (mn 1 (1 - 2) 2) + ↑2 * (↑2 - 1) * IP (mn 1 1 (2 - 2))) / la (1 + 1 + 2) = 0 -/ norm_num [la,m110]
  have m120 : IP (mn 1 2 0)=0 := by rw [IPm _ _ _ (by decide)];/-> ⊢ (↑1 * (↑1 - 1) * IP (mn (1 - 2) 2 0) + ↑2 * (↑2 - 1) * IP (mn 1 (2 - 2) 0) + ↑0 * (↑0 - 1) * IP (mn 1 2 (0 - 2))) / la (1 + 2 + 0) = 0 -/ norm_num [la,m100]
  have m121 : IP (mn 1 2 1)=0 := by rw [IPm _ _ _ (by decide)];/-> ⊢ (↑1 * (↑1 - 1) * IP (mn (1 - 2) 2 1) + ↑2 * (↑2 - 1) * IP (mn 1 (2 - 2) 1) + ↑1 * (↑1 - 1) * IP (mn 1 2 (1 - 2))) / la (1 + 2 + 1) = 0 -/ norm_num [la,m101]
  have m130 : IP (mn 1 3 0)=0 := by rw [IPm _ _ _ (by decide)];/-> ⊢ (↑1 * (↑1 - 1) * IP (mn (1 - 2) 3 0) + ↑3 * (↑3 - 1) * IP (mn 1 (3 - 2) 0) + ↑0 * (↑0 - 1) * IP (mn 1 3 (0 - 2))) / la (1 + 3 + 0) = 0 -/ norm_num [la,m110]
  have m200 : IP (mn 2 0 0)=1/3 := by rw [IPm _ _ _ (by decide)];/-> ⊢ (↑2 * (↑2 - 1) * IP (mn (2 - 2) 0 0) + ↑0 * (↑0 - 1) * IP (mn 2 (0 - 2) 0) + ↑0 * (↑0 - 1) * IP (mn 2 0 (0 - 2))) / la (2 + 0 + 0) = 1 / 3 -/ norm_num [la,m000]
  have m201 : IP (mn 2 0 1)=0 := by rw [IPm _ _ _ (by decide)];/-> ⊢ (↑2 * (↑2 - 1) * IP (mn (2 - 2) 0 1) + ↑0 * (↑0 - 1) * IP (mn 2 (0 - 2) 1) + ↑1 * (↑1 - 1) * IP (mn 2 0 (1 - 2))) / la (2 + 0 + 1) = 0 -/ norm_num [la,m001]
  have m202 : IP (mn 2 0 2)=1/15 := by rw [IPm _ _ _ (by decide)];/-> ⊢ (↑2 * (↑2 - 1) * IP (mn (2 - 2) 0 2) + ↑0 * (↑0 - 1) * IP (mn 2 (0 - 2) 2) + ↑2 * (↑2 - 1) * IP (mn 2 0 (2 - 2))) / la (2 + 0 + 2) = 1 / 15 -/ norm_num [la,m002,m200]
  have m210 : IP (mn 2 1 0)=0 := by rw [IPm _ _ _ (by decide)];/-> ⊢ (↑2 * (↑2 - 1) * IP (mn (2 - 2) 1 0) + ↑1 * (↑1 - 1) * IP (mn 2 (1 - 2) 0) + ↑0 * (↑0 - 1) * IP (mn 2 1 (0 - 2))) / la (2 + 1 + 0) = 0 -/ norm_num [la,m010]
  have m211 : IP (mn 2 1 1)=0 := by rw [IPm _ _ _ (by decide)];/-> ⊢ (↑2 * (↑2 - 1) * IP (mn (2 - 2) 1 1) + ↑1 * (↑1 - 1) * IP (mn 2 (1 - 2) 1) + ↑1 * (↑1 - 1) * IP (mn 2 1 (1 - 2))) / la (2 + 1 + 1) = 0 -/ norm_num [la,m011]
  have m220 : IP (mn 2 2 0)=1/15 := by rw [IPm _ _ _ (by decide)];/-> ⊢ (↑2 * (↑2 - 1) * IP (mn (2 - 2) 2 0) + ↑2 * (↑2 - 1) * IP (mn 2 (2 - 2) 0) + ↑0 * (↑0 - 1) * IP (mn 2 2 (0 - 2))) / la (2 + 2 + 0) = 1 / 15 -/ norm_num [la,m020,m200]
  have m300 : IP (mn 3 0 0)=0 := by rw [IPm _ _ _ (by decide)];/-> ⊢ (↑3 * (↑3 - 1) * IP (mn (3 - 2) 0 0) + ↑0 * (↑0 - 1) * IP (mn 3 (0 - 2) 0) + ↑0 * (↑0 - 1) * IP (mn 3 0 (0 - 2))) / la (3 + 0 + 0) = 0 -/ norm_num [la,m100]
  have m301 : IP (mn 3 0 1)=0 := by rw [IPm _ _ _ (by decide)];/-> ⊢ (↑3 * (↑3 - 1) * IP (mn (3 - 2) 0 1) + ↑0 * (↑0 - 1) * IP (mn 3 (0 - 2) 1) + ↑1 * (↑1 - 1) * IP (mn 3 0 (1 - 2))) / la (3 + 0 + 1) = 0 -/ norm_num [la,m101]
  have m310 : IP (mn 3 1 0)=0 := by rw [IPm _ _ _ (by decide)];/-> ⊢ (↑3 * (↑3 - 1) * IP (mn (3 - 2) 1 0) + ↑1 * (↑1 - 1) * IP (mn 3 (1 - 2) 0) + ↑0 * (↑0 - 1) * IP (mn 3 1 (0 - 2))) / la (3 + 1 + 0) = 0 -/ norm_num [la,m110]
  have m400 : IP (mn 4 0 0)=1/5 := by rw [IPm _ _ _ (by decide)];/-> ⊢ (↑4 * (↑4 - 1) * IP (mn (4 - 2) 0 0) + ↑0 * (↑0 - 1) * IP (mn 4 (0 - 2) 0) + ↑0 * (↑0 - 1) * IP (mn 4 0 (0 - 2))) / la (4 + 0 + 0) = 1 / 5 -/ norm_num [la,m200]
  have mu (a b c d e f) : mn a b c*mn d e f=mn (a+d) (b+e) (c+f) := by unfold mn;/-> ⊢ X 0 ^ a * X 1 ^ b * X 2 ^ c * (X 0 ^ d * X 1 ^ e * X 2 ^ f) = X 0 ^ (a + d) * X 1 ^ (b + e) * X 2 ^ (c + f) -/ ring
  have this (i j) : IP (yp i*yp j)=if i=j then 1/nu i else 0 := by
    fin_cases i <;> fin_cases j <;> simp [yp,nu,mul_sub,sub_mul,mul_add,add_mul, *] <;> norm_num
  simp only [IPa,map_mul,ContinuousMap.mul_apply,←TPi] at this
  --> this : ∀ (i j : Fin 9), ⟪TP (yp i), TP (yp j)⟫ = if i = j then 1 / nu i else 0
  rw [orthonormal_iff_ite];intro i j
  --> i j : Fin 9  ⊢ ⟪TP (Y i), TP (Y j)⟫ = if i = j then 1 else 0
  simp only [Y,map_smul,real_inner_smul_left,real_inner_smul_right,this]
  --> ⊢ √(nu j) * (√(nu i) * if i = j then 1 / nu i else 0) = if i = j then 1 else 0
  split_ifs with h
  --> h : i = j  ⊢ √(nu j) * (√(nu i) * (1 / nu i)) = 1
  · rw [h,←mul_assoc,Real.mul_self_sqrt (nu0 j).le];/-> ⊢ nu j * (1 / nu j) = 1 -/ simp [(nu0 j).ne']
  --> h : ¬i = j  ⊢ √(nu j) * (√(nu i) * 0) = 0
  · simp
def Low := Submodule.span ℝ (Set.range fun m=>TP (Y m))
lemma low (a b c) (h : a+b+c<3) : TP (mn a b c)∈Low := by
  have y (m) : TP (yp m)∈Low := by
    rw [←Low.smul_mem_iff (Real.sqrt_pos.2 (nu0 m)).ne',←map_smul];/-> ⊢ TP (√(nu m) • yp m) ∈ Low -/ exact Submodule.subset_span ⟨m,rfl⟩
  have z (p) (s t : ℝ) (h : TP p=TP ((1/3:ℝ)•yp 0+s•yp 7+t•yp 8)) : TP p∈Low := by
    simp only [h,map_add,map_smul]
    --> ⊢ (1 / 3) • TP (yp 0) + s • TP (yp 7) + t • TP (yp 8) ∈ Low
    exact add_mem (add_mem (Low.smul_mem _ (y _)) (Low.smul_mem _ (y _))) (Low.smul_mem _ (y _))
  have z1 := z (mn 2 0 0) (1/2) (-1/6) (TPe fun x h=>by simp [yp,mn];/-> x : Space;  h : x.ofLp 0 ^ 2 + x.ofLp 1 ^ 2 + x.ofLp 2 ^ 2 = 1  ⊢ x.ofLp 0 ^ 2 = 3⁻¹ + 2⁻¹ * (x.ofLp 0 ^ 2 - x.ofLp 1 ^ 2) + -1 / 6 * (3 * x.ofLp 2 ^ 2 - (x.ofLp 0 ^ 2 + x.ofLp 1 ^ 2 + x.ofLp 2 ^ 2)) -/ linarith)
  --> z1 : TP (mn 2 0 0) ∈ Low
  have z2 := z (mn 0 2 0) (-1/2) (-1/6) (TPe fun x h=>by simp [yp,mn];/-> x : Space;  h : x.ofLp 0 ^ 2 + x.ofLp 1 ^ 2 + x.ofLp 2 ^ 2 = 1  ⊢ x.ofLp 1 ^ 2 = 3⁻¹ + -1 / 2 * (x.ofLp 0 ^ 2 - x.ofLp 1 ^ 2) + -1 / 6 * (3 * x.ofLp 2 ^ 2 - (x.ofLp 0 ^ 2 + x.ofLp 1 ^ 2 + x.ofLp 2 ^ 2)) -/ linarith)
  --> z2 : TP (mn 0 2 0) ∈ Low
  have z3 := z (mn 0 0 2) 0 (1/3) (TPe fun x h=>by simp [yp,mn];/-> x : Space;  h : x.ofLp 0 ^ 2 + x.ofLp 1 ^ 2 + x.ofLp 2 ^ 2 = 1  ⊢ x.ofLp 2 ^ 2 = 3⁻¹ + 3⁻¹ * (3 * x.ofLp 2 ^ 2 - (x.ofLp 0 ^ 2 + x.ofLp 1 ^ 2 + x.ofLp 2 ^ 2)) -/ linarith)
  --> z3 : TP (mn 0 0 2) ∈ Low
  simp [Fin.forall_fin_succ,yp] at y
  --> y : TP (mn 0 0 0) ∈ Low ∧ TP (mn 1 0 0) ∈ Low ∧ TP (mn 0 1 0) ∈ Low ∧ TP (mn 0 0 1) ∈ Low ∧ TP (mn 1 1 0) ∈ Low ∧ TP (mn 1 0 1) ∈ Low ∧ TP (mn 0 1 1) ∈ Low ∧ TP (mn 2 0 0) - TP (mn 0 2 0) ∈ Low ∧ 3 • TP (mn 0 0 2) - (TP (mn 2 0 0) + TP (mn 0 2 0) + TP (mn 0 0 2)) ∈ Low
  have : a<3 := by omega
  have : b<3 := by omega
  have : c<3 := by omega
  interval_cases a <;> interval_cases b <;> interval_cases c <;> first | omega | simp only [y,z1,z2,z3]
def Eg (n : ℕ) := Submodule.span ℝ {p | ∃ l<n,LL p=la l•p ∧ (l<3 → TP p∈Low)}
lemma Egm {a b} (h : a≤b) : Eg a≤Eg b := Submodule.span_mono fun _ ⟨l,x,y⟩=>⟨l,by omega,y⟩
lemma mnE (n) : ∀ a b c,a+b+c<n → mn a b c∈Eg n := by
  induction n with
  --> ⊢ ∀ (a b c : ℕ), a + b + c < 0 → mn a b c ∈ Eg 0
  | zero => simp
  | succ n ih =>
    --> ih : ∀ (a b c : ℕ), a + b + c < n → mn a b c ∈ Eg n
    --> ⊢ ∀ (a b c : ℕ), a + b + c < n + 1 → mn a b c ∈ Eg (n + 1)
    intro a b c h
    --> a b c : ℕ;  h : a + b + c < n + 1
    by_cases g : a+b+c<n
    --> g : a + b + c < n
    · exact Egm (by omega) (ih _ _ _ g)
    --> g : ¬a + b + c < n
    have A (p) (hp : p∈Eg n) : ∃ u∈Eg n,LL u-la n•u=r2*p := by
      induction hp using Submodule.span_induction with
      | mem p h =>
        --> h : p ∈ {p | ∃ l < n, LL p = la l • p ∧ (l < 3 → TP p ∈ Low)}
        obtain ⟨l,a,b,c⟩ := h
        --> h : a✝ + b✝ + c✝ < n + 1;  g : ¬a✝ + b✝ + c✝ < n;  l : ℕ;  a : l < n;  b : LL p = la l • p
        --> c : l < 3 → TP p ∈ Low
        have z (k) : LP k r2=0 := by fin_cases k <;> simp [LPa,r2] <;> ring
        have e : LL (r2*p)=la l•(r2*p) := by rw [←mul_smul_comm,←b];/-> ⊢ LL (r2 * p) = r2 * LL p -/ simp [LLa,z,mul_sum]
        refine ⟨(la l-la n)⁻¹•(r2*p),Submodule.smul_mem _ _ (Submodule.subset_span ⟨l,a,e,by rwa [TPr]⟩),?_⟩
        --> ⊢ LL ((la l - la n)⁻¹ • (r2 * p)) - la n • (la l - la n)⁻¹ • (r2 * p) = r2 * p
        have := sub_ne_zero.2 (lam a).ne
        --> this : la l - la n ≠ 0
        rw [map_smul,e];match_scalars;/-> ⊢ (la l - la n)⁻¹ * (la l * 1) - la n * ((la l - la n)⁻¹ * 1) = 1 -/ field_simp
      --> ⊢ ∃ u ∈ Eg n, LL u - la n • u = r2 * 0
      | zero => exact ⟨0,by simp⟩
      | add _ _ _ _ h g =>
        --> hx✝ : x✝ ∈ Submodule.span ℝ {p | ∃ l < n, LL p = la l • p ∧ (l < 3 → TP p ∈ Low)}
        --> hy✝ : y✝ ∈ Submodule.span ℝ {p | ∃ l < n, LL p = la l • p ∧ (l < 3 → TP p ∈ Low)}
        --> h : ∃ u ∈ Eg n, LL u - la n • u = r2 * x✝;  g : ∃ u ∈ Eg n, LL u - la n • u = r2 * y✝
        --> ⊢ ∃ u ∈ Eg n, LL u - la n • u = r2 * (x✝ + y✝)
        obtain ⟨u,a,b⟩ := h;obtain ⟨v,c,d⟩ := g
        --> h : a✝ + b✝ + c✝ < n + 1;  g : ¬a✝ + b✝ + c✝ < n;  u : Po;  a : u ∈ Eg n
        --> b : LL u - la n • u = r2 * x✝;  v : Po;  c : v ∈ Eg n;  d : LL v - la n • v = r2 * y✝
        exact ⟨u+v,add_mem a c,by rw [map_add,mul_add,←b,←d];/-> ⊢ LL u + LL v - la n • (u + v) = LL u - la n • u + (LL v - la n • v) -/ module⟩
      | smul t _ _ h =>
        --> t : ℝ;  hx✝ : x✝ ∈ Submodule.span ℝ {p | ∃ l < n, LL p = la l • p ∧ (l < 3 → TP p ∈ Low)}
        --> h : ∃ u ∈ Eg n, LL u - la n • u = r2 * x✝  ⊢ ∃ u ∈ Eg n, LL u - la n • u = r2 * t • x✝
        obtain ⟨u,a,b⟩ := h
        --> h : a✝ + b✝ + c < n + 1;  g : ¬a✝ + b✝ + c < n;  u : Po;  a : u ∈ Eg n;  b : LL u - la n • u = r2 * x✝
        exact ⟨t•u,Submodule.smul_mem _ _ a,by rw [map_smul,mul_smul_comm,←b];/-> ⊢ t • LL u - la n • t • u = t • (LL u - la n • u) -/ module⟩
    have B (a : ℕ) (p) (h : 2≤a → p∈Eg n) : (a*(a-1):ℝ)•p∈Eg n := by
      rcases a with _|_|a
      --> g : ¬a + b + c < n;  h : 2 ≤ 0 → p ∈ Eg n  ⊢ (↑0 * (↑0 - 1)) • p ∈ Eg n
      · simp
      --> g : ¬a + b + c < n;  h : 2 ≤ 0 + 1 → p ∈ Eg n  ⊢ (↑(0 + 1) * (↑(0 + 1) - 1)) • p ∈ Eg n
      · simp
      --> h : 2 ≤ a + 1 + 1 → p ∈ Eg n  ⊢ (↑(a + 1 + 1) * (↑(a + 1 + 1) - 1)) • p ∈ Eg n
      exact Submodule.smul_mem _ _ (h (by omega))
    obtain ⟨u,hu,e⟩ := A _ (add_mem (add_mem (B a _ fun _=>ih (a-2) b c (by omega)) (B b _ fun _=>ih a (b-2) c (by omega))) (B c _ fun _=>ih a b (c-2) (by omega)))
    --> u : Po;  hu : u ∈ Eg n
    --> e : LL u - la n • u = r2 * ((↑a * (↑a - 1)) • mn (a - 2) b c + (↑b * (↑b - 1)) • mn a (b - 2) c + (↑c * (↑c - 1)) • mn a b (c - 2))
    rw [←Submodule.add_mem_iff_left _ (Egm n.le_succ hu)]
    --> ⊢ mn a b c + u ∈ Eg n.succ
    refine Submodule.subset_span ⟨n,by omega,?_,fun k=>?_⟩
    --> ⊢ LL (mn a b c + u) = la n • (mn a b c + u)
    · rw [map_add,LLm,←e,show a+b+c=n by omega];/-> ⊢ la n • mn a b c - (LL u - la n • u) + LL u = la n • (mn a b c + u) -/ module
    --> k : n < 3  ⊢ TP (mn a b c + u) ∈ Low
    · rw [map_add]
      --> ⊢ TP (mn a b c) + TP u ∈ Low
      have : Eg n≤Low.comap TP := Submodule.span_le.2 fun p ⟨l,a,_,c⟩=>c (by omega)
      exact add_mem (low _ _ _ (by omega)) (this hu)
lemma deco (p) : ∃ (c : Fin 9 → ℝ) (v : ℕ →₀ Po),(∀ l,LL (v l)=la (l+3)•v l) ∧ TP p=∑ m,c m•TP (Y m)+∑ l∈v.support,TP (v l) := by
  let W := Low ⊔ (⨆ l,LL.eigenspace (la (l+3))).map TP
  have a (n) : Eg n≤W.comap TP := Submodule.span_le.2 fun p ⟨l,_,b,c⟩=>by
    --> n : ℕ;  x✝ : p ∈ {p | ∃ l < n, LL p = la l • p ∧ (l < 3 → TP p ∈ Low)};  l : ℕ;  left✝ : l < n
    --> b : LL p = la l • p;  c : l < 3 → TP p ∈ Low  ⊢ p ∈ ↑(Submodule.comap TP W)
    by_cases h : l<3
    --> h : l < 3
    · exact Submodule.mem_sup_left (c h)
    --> h : ¬l < 3
    refine Submodule.mem_sup_right (Submodule.mem_map_of_mem (Submodule.mem_iSup_of_mem (l-3) ?_))
    --> ⊢ p ∈ LL.eigenspace (la (l - 3 + 3))
    rwa [Module.End.mem_eigenspace_iff,Nat.sub_add_cancel (by omega)]
  have : p∈W.comap TP := by
    induction p using MvPolynomial.induction_on' with
    --> p✝ q✝ : MvPolynomial (Fin 3) ℝ;  a : p✝ ∈ Submodule.comap TP W;  b : q✝ ∈ Submodule.comap TP W
    --> ⊢ p✝ + q✝ ∈ Submodule.comap TP W
    | add _ _ a b => exact add_mem a b
    | monomial u c =>
      --> u : Fin 3 →₀ ℕ;  c : ℝ  ⊢ (monomial u) c ∈ Submodule.comap TP W
      have : monomial u c=c•mn (u 0) (u 1) (u 2) := by simp [monomial_eq,mn,smul_eq_C_mul,Fin.prod_univ_three]
      rw [this];/-> ⊢ c • mn (u 0) (u 1) (u 2) ∈ Submodule.comap TP W -/ exact Submodule.smul_mem _ _ (a _ (mnE _ _ _ _ (Nat.lt_succ_self _)))
  obtain ⟨x,hx,_,⟨y,hy,rfl⟩,e⟩ := Submodule.mem_sup.1 (show TP p∈W from this)
  --> x : ↥(Lp ℝ 2 sg);  hx : x ∈ Low;  y : Po;  hy : y ∈ ↑(⨆ l, LL.eigenspace (la (l + 3)))
  --> e : x + TP y = TP p
  obtain ⟨c,rfl⟩ := (Submodule.mem_span_range_iff_exists_fun ℝ).1 hx
  --> c : Fin 9 → ℝ;  hx : ∑ i, c i • TP (Y i) ∈ Low;  e : ∑ i, c i • TP (Y i) + TP y = TP p
  obtain ⟨v,hv,rfl⟩ := (Submodule.mem_iSup_iff_exists_finsupp _ _).1 hy
  --> v : ℕ →₀ Po;  hv : ∀ (i : ℕ), v i ∈ LL.eigenspace (la (i + 3))
  --> hy : (v.sum fun _i xi => xi) ∈ ↑(⨆ l, LL.eigenspace (la (l + 3)))
  --> e : ∑ i, c i • TP (Y i) + TP (v.sum fun _i xi => xi) = TP p
  exact ⟨c,v,fun l=>Module.End.mem_eigenspace_iff.1 (hv l),by simp [←e,Finsupp.sum]⟩
lemma gap (f : C(Space,ℝ)) (h : ContDiff ℝ 1 f) : ∑ m,la (ll m)*⟪TP (Y m),TL sg f⟫^2+12*(⟪TL sg f,TL sg f⟫-∑ m,⟪TP (Y m),TL sg f⟫^2) ≤ ∑ k,∫ x,fderiv ℝ f x (Jv k x)^2 ∂sg := by
  have c' := h.continuous_fderiv one_ne_zero
  --> c' : Continuous (fderiv ℝ ⇑f)
  have du (u) : 2*⟪TL sg f,TP (LL u)⟫-⟪TP u,TP (LL u)⟫ ≤ ∑ k,∫ x,fderiv ℝ f x (Jv k x)^2 ∂sg := by
    simp only [LLa,←sum_neg_distrib,map_sum,inner_sum,mul_sum,←sum_sub_distrib,map_neg,inner_neg_right]
    --> ⊢ ∑ x, (2 * -⟪(TL sg) f, TP ((LP x) ((LP x) u))⟫ - -⟪TP u, TP ((LP x) ((LP x) u))⟫) ≤ …
    refine sum_le_sum fun k _=>?_
    --> k : Fin 3;  x✝ : k ∈ univ
    --> ⊢ 2 * -⟪(TL sg) f, TP ((LP k) ((LP k) u))⟫ - -⟪TP u, TP ((LP k) ((LP k) u))⟫ ≤ …
    have := real_inner_self_nonneg (x:=TL sg ⟨fun x=>fderiv ℝ f x (Jv k x),by fun_prop⟩-TP (LP k u))
    --> this : 0 ≤ ⟪(TL sg) { toFun := fun x => (fderiv ℝ (⇑f) x) (Jv k x), continuous_toFun := ⋯ } - TP ((LP k) u), (TL sg) { toFun := fun x => (fderiv ℝ (⇑f) x) (Jv k x), continuous_toFun := ⋯ } - TP ((LP k) u)⟫
    simp only [real_inner_sub_sub_self,TPa,TLi,ContinuousMap.coe_mk] at this ⊢
    --> this : 0 ≤ ∫ (x : Space), (fderiv ℝ (⇑f) x) (Jv k x) * (fderiv ℝ (⇑f) x) (Jv k x) ∂sg - 2 * ∫ (x : Space), (fderiv ℝ (⇑f) x) (Jv k x) * (ev ((LP k) u)) x ∂sg + ∫ (x : Space), (ev ((LP k) u)) x * (ev ((LP k) u)) x ∂sg
    --> ⊢ 2 * -∫ (x : Space), f x * (ev ((LP k) ((LP k) u))) x ∂sg - -∫ (x : Space), (ev u) x * (ev ((LP k) ((LP k) u))) x ∂sg ≤ …
    rw [parts h,parts (f:=ev u) (evs u)];simp only [evL,sq];/-> ⊢ 2 * - -∫ (x : Space), (fderiv ℝ (⇑f) x) (Jv k x) * (ev ((LP k) u)) x ∂sg - - -∫ (x : Space), (ev ((LP k) u)) x * (ev ((LP k) u)) x ∂sg ≤ ∫ (x : Space), (fderiv ℝ (⇑f) x) (Jv k x) * (fderiv ℝ (⇑f) x) (Jv k x) ∂sg -/ linarith
  refine le_of_forall_pos_le_add fun ε he=>?_
  --> ε : ℝ;  he : 0 < ε
  --> ⊢ ∑ m, la (ll m) * ⟪TP (Y m), (TL sg) f⟫ ^ 2 + 12 * (⟪(TL sg) f, (TL sg) f⟫ - ∑ m, ⟪TP (Y m), (TL sg) f⟫ ^ 2) ≤ ∑ k, ∫ (x : Space), (fderiv ℝ (⇑f) x) (Jv k x) ^ 2 ∂sg + ε
  obtain ⟨g,hg,ap⟩ := ContinuousMap.exists_mem_subalgebra_near_continuous_of_isCompact_of_separatesPoints (A:=ev.range) (by
    --> ⊢ ev.range.SeparatesPoints
    intro x y n
    --> x y : Space;  n : x ≠ y  ⊢ ∃ f ∈ (fun f => ⇑f) '' ↑ev.range, f x ≠ f y
    obtain ⟨i,hi⟩ : ∃ i,x i≠y i := by contrapose! n;ext i;/-> n : ∀ (i : Fin 3), x.ofLp i = y.ofLp i;  i : Fin 3  ⊢ x.ofLp i = y.ofLp i -/ exact n i
    exact ⟨_,⟨ev (X i),⟨_,rfl⟩,rfl⟩,by simpa using hi⟩) f (isCompact_sphere 0 1) (show 0<√(ε/12) by positivity)
  --> g : C(Space, ℝ);  hg : g ∈ ev.range;  ap : ∀ x ∈ Metric.sphere 0 1, ‖g x - f x‖ < √(ε / 12)
  obtain ⟨p,rfl⟩ := ev.mem_range.1 hg
  --> p : Po;  hg : ev p ∈ ev.range;  ap : ∀ x ∈ Metric.sphere 0 1, ‖(ev p) x - f x‖ < √(ε / 12)
  have cl : ⟪TL sg f-TP p,TL sg f-TP p⟫≤ε/12 := by
    rw [TPa,←map_sub,TLi]
    --> ⊢ ∫ (x : Space), (f - ev p) x * (f - ev p) x ∂sg ≤ ε / 12
    refine (integral_mono_ae cint (integrable_const (ε/12)) (sg1.mono fun x hx=>?_)).trans (by simp)
    --> x : Space;  hx : ‖x‖ = 1  ⊢ (f - ev p) x * (f - ev p) x ≤ (fun x => ε / 12) x
    have := (Real.lt_sqrt (norm_nonneg _)).1 (ap x (by simpa using hx))
    --> this : ‖(ev p) x - f x‖ ^ 2 < ε / 12
    simp at this ⊢;/-> this : ((ev p) x - f x) ^ 2 < ε / 12  ⊢ (f x - (ev p) x) * (f x - (ev p) x) ≤ ε / 12 -/ linarith
  generalize TL sg f=F at *
  --> F : ↥(Lp ℝ 2 sg)
  --> du : ∀ (u : Po), 2 * ⟪F, TP (LL u)⟫ - ⟪TP u, TP (LL u)⟫ ≤ ∑ k, ∫ (x : Space), (fderiv ℝ (⇑f) x) (Jv k x) ^ 2 ∂sg
  --> cl : ⟪F - TP p, F - TP p⟫ ≤ ε / 12
  --> ⊢ ∑ m, la (ll m) * ⟪TP (Y m), F⟫ ^ 2 + 12 * (⟪F, F⟫ - ∑ m, ⟪TP (Y m), F⟫ ^ 2) ≤ …
  obtain ⟨c,v,hv,e⟩ := deco p
  --> c : Fin 9 → ℝ;  v : ℕ →₀ Po;  hv : ∀ (l : ℕ), LL (v l) = la (l + 3) • v l
  --> e : TP p = ∑ m, c m • TP (Y m) + ∑ l ∈ v.support, TP (v l)
  have o (m l) := LLo (YL m) (hv l) (lam (by have := ll3 m;omega)).ne
  --> o : ∀ (m : Fin 9) (l : ℕ), ⟪TP (Y m), TP (v l)⟫ = 0
  have l12 (l) : 12≤la (l+3) := le_trans (by norm_num [la]) (lam.monotone (show 3≤l+3 by omega))
  set B := ∑ l∈v.support,TP (v l) with hB
  let u := ∑ l∈v.support,(12/la (l+3))•v l
  have u1 : TP (LL u)=(12:ℝ)•B := by
    simp only [u,B,map_sum,map_smul,hv,smul_sum,smul_smul]
    --> ⊢ ∑ x ∈ v.support, (12 / la (x + 3) * la (x + 3)) • TP (v x) = ∑ x ∈ v.support, 12 • TP (v x)
    exact sum_congr rfl fun l _=>by rw [div_mul_cancel₀ _ (by linarith [l12 l])]
  have u2 : ⟪TP u,B⟫≤⟪B,B⟫ := by
    simp only [u,B,map_sum,map_smul,sum_inner,real_inner_smul_left]
    --> ⊢ ∑ x ∈ v.support, 12 / la (x + 3) * ⟪TP (v x), ∑ l ∈ v.support, TP (v l)⟫ ≤ ∑ i ∈ v.support, ⟪TP (v i), ∑ l ∈ v.support, TP (v l)⟫
    refine sum_le_sum fun l hl=>mul_le_of_le_one_left ?_ (div_le_one_of_le₀ (l12 l) (by linarith [l12 l]))
    --> l : ℕ;  hl : l ∈ v.support  ⊢ 0 ≤ ⟪TP (v l), ∑ l ∈ v.support, TP (v l)⟫
    rw [inner_sum,sum_eq_single_of_mem l hl fun j _ n=>LLo (hv l) (hv j) (lam.injective.ne (by omega))]
    --> ⊢ 0 ≤ ⟪TP (v l), TP (v l)⟫
    exact real_inner_self_nonneg
  have o1 (m) : ⟪TP (Y m),B⟫=0 := by simp [B,inner_sum,o]
  have o2 (m) : ⟪TP u,TP (Y m)⟫=0 := by rw [real_inner_comm];/-> ⊢ ⟪TP (Y m), TP u⟫ = 0 -/ simp [u,inner_sum,real_inner_smul_right,o]
  have d := du (∑ m,⟪TP (Y m),F⟫•Y m+u)
  --> d : 2 * ⟪F, TP (LL (∑ m, ⟪TP (Y m), F⟫ • Y m + u))⟫ - ⟪TP (∑ m, ⟪TP (Y m), F⟫ • Y m + u), TP (LL (∑ m, ⟪TP (Y m), F⟫ • Y m + u))⟫ ≤ ∑ k, ∫ (x : Space), (fderiv ℝ (⇑f) x) (Jv k x) ^ 2 ∂sg
  clear_value u B
  simp only [map_add,map_sum,map_smul,YL,u1,smul_smul,inner_add_left,inner_add_right,Yo.inner_sum] at d
  --> d : 2 * (⟪F, ∑ x, (⟪TP (Y x), F⟫ * la (ll x)) • TP (Y x)⟫ + ⟪F, 12 • B⟫) - (∑ i, (starRingEnd ℝ) ⟪TP (Y i), F⟫ * (⟪TP (Y i), F⟫ * la (ll i)) + ⟪TP u, ∑ x, (⟪TP (Y x), F⟫ * la (ll x)) • TP (Y x)⟫ + (⟪∑ x, ⟪TP (Y x), F⟫ • TP (Y x), 12 • B⟫ + ⟪TP u, 12 • B⟫)) ≤ …
  simp only [inner_sum,sum_inner,real_inner_smul_left,real_inner_smul_right,o1,o2,mul_zero,sum_const_zero,conj_trivial,real_inner_comm (TP _) F,show ∀ a b:ℝ,a*b*a=b*a^2 by intros;ring,show ∀ a b:ℝ,a*(a*b)=b*a^2 by intros;ring] at d
  --> d : 2 * (∑ x, la (ll x) * ⟪TP (Y x), F⟫ ^ 2 + 12 * ⟪F, B⟫) - (∑ x, la (ll x) * ⟪TP (Y x), F⟫ ^ 2 + 0 + (0 + 12 * ⟪TP u, B⟫)) ≤ …
  rw [e,add_comm,←sub_sub,dis Yo,real_inner_sub_sub_self] at cl
  --> cl : ⟪F, F⟫ - 2 * ⟪F, B⟫ + ⟪B, B⟫ - ∑ j, ⟪TP (Y j), F - B⟫ ^ 2 + ∑ j, (⟪TP (Y j), F - B⟫ - c j) ^ 2 ≤ ε / 12
  simp only [inner_sub_right,o1,sub_zero] at cl
  --> cl : ⟪F, F⟫ - 2 * ⟪F, B⟫ + ⟪B, B⟫ - ∑ x, ⟪TP (Y x), F⟫ ^ 2 + ∑ x, (⟪TP (Y x), F⟫ - c x) ^ 2 ≤ ε / 12
  have : 0≤∑ m,(⟪TP (Y m),F⟫-c m)^2 := by positivity
  linarith
lemma amom (e : Space) (h : ‖e‖=1) (n : ℕ) : ∫ x,⟪e,x⟫^n ∂sg=(∫ t in (-1:ℝ)..1,t^n)/2 := by
  obtain ⟨p,a,b,c⟩ : ∃ p,(∀ x,ev p x=⟪e,x⟫) ∧ (∀ x,ev (LL p) x=2*⟪e,x⟫) ∧ ∀ x,∑ k,ev (LP k p) x^2=‖e‖^2*‖x‖^2-⟪e,x⟫^2 := by
    refine ⟨∑ i,e i•X i,?_,?_,?_⟩ <;> intro x <;> simp [inn,nsq,LLa,LPa,Fin.sum_univ_three] <;> ring
  induction n using Nat.twoStepInduction with
  --> ⊢ ∫ (x : Space), ⟪e, x⟫ ^ 0 ∂sg = (∫ (t : ℝ) in -1..1, t ^ 0) / 2
  | zero => simp
  --> ⊢ ∫ (x : Space), ⟪e, x⟫ ^ 1 ∂sg = (∫ (t : ℝ) in -1..1, t ^ 1) / 2
  | one => simpa [b,integral_const_mul] using LL0 p
  | more n ih _ =>
    --> ih : ∫ (x : Space), ⟪e, x⟫ ^ n ∂sg = (∫ (t : ℝ) in -1..1, t ^ n) / 2
    --> a✝ : ∫ (x : Space), ⟪e, x⟫ ^ (n + 1) ∂sg = (∫ (t : ℝ) in -1..1, t ^ (n + 1)) / 2
    --> ⊢ ∫ (x : Space), ⟪e, x⟫ ^ (n + 2) ∂sg = (∫ (t : ℝ) in -1..1, t ^ (n + 2)) / 2
    have z := LL0 (p^(n+2))
    --> z : ∫ (x : Space), (ev (LL (p ^ (n + 2)))) x ∂sg = 0
    rw [sgc (g:=fun x=>(n+2:ℝ)*((n+3)*⟪e,x⟫^(n+2)-(n+1)*⟪e,x⟫^n)) (fun x hx=>by
      --> x : Space;  hx : ‖x‖ = 1
      --> ⊢ (ev (LL (p ^ (n + 2)))) x = (↑n + 2) * ((↑n + 3) * ⟪e, x⟫ ^ (n + 2) - (↑n + 1) * ⟪e, x⟫ ^ n)
      have b := b x;have c := c x
      --> b : (ev (LL p)) x = 2 * ⟪e, x⟫;  c : ∑ k, (ev ((LP k) p)) x ^ 2 = ‖e‖ ^ 2 * ‖x‖ ^ 2 - ⟪e, x⟫ ^ 2
      simp [LLa,Fin.sum_univ_three,h,hx,a,-nsmul_eq_mul] at b c ⊢
      --> b : -(ev ((LP 2) ((LP 2) p))) x + (-(ev ((LP 1) ((LP 1) p))) x + -(ev ((LP 0) ((LP 0) p))) x) = 2 * ⟪e, x⟫
      --> c : (ev ((LP 0) p)) x ^ 2 + (ev ((LP 1) p)) x ^ 2 + (ev ((LP 2) p)) x ^ 2 = 1 - ⟪e, x⟫ ^ 2  ⊢ (long)
      simp only [nsmul_eq_mul];push_cast
      linear_combination (n+2)*⟪e,x⟫^(n+1)*b-(n+2)*(n+1)*⟪e,x⟫^n*c),integral_const_mul,integral_sub cint cint,integral_const_mul,integral_const_mul,ih] at z
    --> z : (↑n + 2) * ((↑n + 3) * ∫ (a : Space), ⟪e, a⟫ ^ (n + 2) ∂sg - (↑n + 1) * ((∫ (t : ℝ) in -1..1, t ^ n) / 2)) = 0
    have z := (mul_eq_zero.1 z).resolve_left (by positivity)
    --> z : (↑n + 3) * ∫ (a : Space), ⟪e, a⟫ ^ (n + 2) ∂sg - (↑n + 1) * ((∫ (t : ℝ) in -1..1, t ^ n) / 2) = 0
    generalize (∫ x,⟪e,x⟫^(n+2) ∂sg)=A at *
    --> A : ℝ;  z✝ : (↑n + 2) * ((↑n + 3) * A - (↑n + 1) * ((∫ (t : ℝ) in -1..1, t ^ n) / 2)) = 0
    --> z : (↑n + 3) * A - (↑n + 1) * ((∫ (t : ℝ) in -1..1, t ^ n) / 2) = 0
    --> ⊢ A = (∫ (t : ℝ) in -1..1, t ^ (n + 2)) / 2
    simp only [integral_pow,one_pow] at z ⊢;push_cast;field_simp at z ⊢;/-> z : (↑n + 3) * A * 2 - (1 - (-1) ^ (n + 1)) = 2 * 0  ⊢ A * 2 * (↑n + 2 + 1) = 1 - (-1) ^ (n + 2 + 1) -/ linear_combination z
end
lemma arch (e : Space) (h : ‖e‖=1) {f : ℝ → ℝ} (hf : ContinuousOn f (Set.Icc (-1) 1)) : ∫ x,f ⟪e,x⟫ ∂sg=(∫ t in (-1:ℝ)..1,f t)/2 := by
  refine eq_of_forall_dist_le fun ε he=>?_
  --> ε : ℝ;  he : ε > 0  ⊢ dist (∫ (x : Space), f ⟪e, x⟫ ∂sg) ((∫ (t : ℝ) in -1..1, f t) / 2) ≤ ε
  obtain ⟨p,hp⟩ := exists_polynomial_near_of_continuousOn _ _ f hf (ε/2) (by positivity)
  --> p : Polynomial ℝ;  hp : ∀ x ∈ Set.Icc (-1) 1, |Polynomial.eval x p - f x| < ε / 2
  have a : ∫ x,p.eval ⟪e,x⟫ ∂sg=(∫ t in (-1:ℝ)..1,p.eval t)/2 := by
    simp only [Polynomial.eval_eq_sum_range]
    --> ⊢ ∫ (x : Space), ∑ i ∈ range (p.natDegree + 1), p.coeff i * ⟪e, x⟫ ^ i ∂sg = (∫ (t : ℝ) in -1..1, ∑ i ∈ range (p.natDegree + 1), p.coeff i * t ^ i) / 2
    rw [integral_finset_sum _ fun _ _=>cint,intervalIntegral.integral_finset_sum fun _ _=>Continuous.intervalIntegrable (by fun_prop) _ _]
    --> ⊢ ∑ i ∈ range (p.natDegree + 1), ∫ (a : Space), p.coeff i * ⟪e, a⟫ ^ i ∂sg = (∑ i ∈ range (p.natDegree + 1), ∫ (x : ℝ) in -1..1, p.coeff i * x ^ i) / 2
    simp only [integral_const_mul,intervalIntegral.integral_const_mul,amom e h,sum_div,mul_div_assoc]
  have m (x : Space) (hx : ‖x‖=1) : ⟪e,x⟫∈Set.Icc (-1:ℝ) 1 := abs_le.1 (by simpa [h,hx] using abs_real_inner_le_norm e x)
  have i : IntegrableOn (fun x=>f ⟪e,x⟫) Sp sg := (hf.comp (f:=fun x=>⟪e,x⟫) (by fun_prop) fun x hx=>m x (by simpa using hx)).integrableOn_compact (isCompact_sphere _ _)
  rw [IntegrableOn,Measure.restrict_eq_self_of_ae_mem (by simpa using sg1)] at i
  --> i : Integrable (fun x => f ⟪e, x⟫) sg
  have b := norm_integral_le_of_norm_le_const (f:=fun x=>p.eval ⟪e,x⟫-f ⟪e,x⟫) (sg1.mono fun x hx=>(hp _ (m x hx)).le)
  --> b : ‖∫ (x : Space), Polynomial.eval ⟪e, x⟫ p - f ⟪e, x⟫ ∂sg‖ ≤ ε / 2 * sg.real Set.univ
  have c := intervalIntegral.norm_integral_le_of_norm_le_const (a:= -1) (b:=1) (f:=fun x=>p.eval x-f x) fun x hx=>(hp x (by rw [Set.uIoc_of_le (by norm_num)] at hx;exact ⟨hx.1.le,hx.2⟩)).le
  --> c : ‖∫ (x : ℝ) in -1..1, Polynomial.eval x p - f x‖ ≤ ε / 2 * |1 - -1|
  rw [integral_sub cint i,a] at b
  --> b : ‖(∫ (t : ℝ) in -1..1, Polynomial.eval t p) / 2 - ∫ (a : Space), f ⟪e, a⟫ ∂sg‖ ≤ ε / 2 * sg.real Set.univ
  rw [intervalIntegral.integral_sub (p.continuous.intervalIntegrable _ _) (hf.intervalIntegrable_of_Icc (by norm_num))] at c
  --> c : ‖(∫ (x : ℝ) in -1..1, Polynomial.eval x p) - ∫ (x : ℝ) in -1..1, f x‖ ≤ ε / 2 * |1 - -1|
  norm_num [Real.dist_eq,abs_le] at b c ⊢
  --> b : ∫ (a : Space), f ⟪e, a⟫ ∂sg ≤ … + ε / 2 ∧ (∫ (t : ℝ) in -1..1, Polynomial.eval t p) / 2 ≤ ε / 2 + ∫ (a : Space), f ⟪e, a⟫ ∂sg
  --> c : ∫ (x : ℝ) in -1..1, f x ≤ … + ε ∧ ∫ (x : ℝ) in -1..1, Polynomial.eval x p ≤ ε + ∫ (x : ℝ) in -1..1, f x
  --> ⊢ (∫ (t : ℝ) in -1..1, f t) / 2 ≤ ∫ (x : Space), f ⟪e, x⟫ ∂sg + ε ∧ ∫ (x : Space), f ⟪e, x⟫ ∂sg ≤ ε + (∫ (t : ℝ) in -1..1, f t) / 2
  constructor <;> linarith [b.1,b.2,c.1,c.2]
end
noncomputable section
open Finset Function
open scoped RealInnerProductSpace
section
variable {S H ι : Type} [AddCommGroup S] [Module ℝ S] [NormedAddCommGroup H] [InnerProductSpace ℝ H] [Fintype ι]
def Cnt (q : S →ₗ[ℝ] S →ₗ[ℝ] ℝ) (T : S →ₗ[ℝ] H) (E : ℝ) (m : ℕ) := ∃ (κ : Type) (_ : Fintype κ) (l : κ → S →ₗ[ℝ] ℝ),Fintype.card κ≤ m ∧ ∀ f,(∀ k,l k f=0) → E*⟪T f,T f⟫≤q f f
lemma spec (q : S →ₗ[ℝ] S →ₗ[ℝ] ℝ) (T : S →ₗ[ℝ] H) (sy : ∀ f g,q f g=q g f) (po : ∀ f,⟪T f,T f⟫≤q f f) (b : ι → H) (hb : Orthonormal ℝ b) (Λ : ℝ) :
 ∃ (U : ι → ι → ℝ) (l : ι → ℝ),Orthonormal ℝ (fun j=>∑ i,U j i•b i) ∧ (∀ h,∑ j,⟪∑ i,U j i•b i,h⟫^2=∑ j,⟪b j,h⟫^2) ∧ (∀ j,0≤l j) ∧ (∀ f,∑ j,l j*⟪∑ i,U j i•b i,T f⟫^2≤q f f) ∧ ∀ E≤Λ,∀ m,Cnt q T E m → #{j | l j<E}≤ m := by
  classical
  obtain ⟨W,_,_,_,J,de,nj,hr⟩ : ∃ (W : Type) (_ : NormedAddCommGroup W) (_ : InnerProductSpace ℝ W) (_ : CompleteSpace W) (J : S →ₗ[ℝ] W),DenseRange J ∧ (∀ f,⟪J f,J f⟫=q f f) ∧ ∀ h,∃ r,∀ f,⟪r,J f⟫=⟪h,T f⟫ := by
    letI c : PreInnerProductSpace.Core ℝ S := {inner:=fun f g=>q f g,conj_inner_symm:=fun f g=>sy g f,re_inner_nonneg:=fun f=>real_inner_self_nonneg.trans (po f),add_left:=by simp,smul_left:=by simp}
    letI := InnerProductSpace.Core.toSeminormedAddCommGroup (𝕜:=ℝ) (F:=S)
    letI := InnerProductSpace.ofCore c
    let J : S →L[ℝ] UniformSpace.Completion S := UniformSpace.Completion.toComplL
    refine ⟨UniformSpace.Completion S,inferInstance,inferInstance,inferInstance,J.toLinearMap,UniformSpace.Completion.denseRange_coe,fun f=>UniformSpace.Completion.inner_coe f f,fun h=>?_⟩
    --> h : H  ⊢ ∃ r, ∀ (f : S), ⟪r, ↑J f⟫ = ⟪h, T f⟫
    let t := T.mkContinuous 1 fun f=>by rw [one_mul,norm_eq_sqrt_real_inner (T f)];/-> f : S  ⊢ √⟪T f, T f⟫ ≤ ‖f‖ -/ exact Real.sqrt_le_sqrt (po f)
    refine ⟨(InnerProductSpace.toDual ℝ _).symm (((innerSL ℝ h).comp t).extend J),fun f=>?_⟩
    --> f : S
    --> ⊢ ⟪(InnerProductSpace.toDual ℝ (UniformSpace.Completion S)).symm (((innerSL ℝ) h ∘SL t).extend J), ↑J f⟫ = ⟪h, T f⟫
    rw [InnerProductSpace.toDual_symm_apply]
    --> ⊢ (((innerSL ℝ) h ∘SL t).extend J) (↑J f) = ⟪h, T f⟫
    exact ContinuousLinearMap.extend_eq (e:=J) _ UniformSpace.Completion.denseRange_coe (UniformSpace.Completion.isUniformInducing_coe _) f
  --> W : Type;  w✝² : NormedAddCommGroup W;  w✝¹ : InnerProductSpace ℝ W;  w✝ : CompleteSpace W
  --> J : S →ₗ[ℝ] W;  de : DenseRange ⇑J;  nj : ∀ (f : S), ⟪J f, J f⟫ = (q f) f
  --> hr : ∀ (h : H), ∃ r, ∀ (f : S), ⟪r, J f⟫ = ⟪h, T f⟫
  choose r0 hr using hr
  --> r0 : H → W;  hr : ∀ (h : H) (f : S), ⟪r0 h, J f⟫ = ⟪h, T f⟫
  obtain ⟨R,hR⟩ : ∃ R : EuclideanSpace ℝ ι →L[ℝ] W,∀ v,R v=∑ i,v i•r0 (b i) := ⟨∑ i,(EuclideanSpace.proj i).smulRight (r0 (b i)),by simp⟩
  have sr := (ContinuousLinearMap.isPositive_adjoint_comp_self R).isSymmetric
  --> sr : (↑(ContinuousLinearMap.adjoint R ∘SL R)).IsSymmetric
  obtain ⟨U,o⟩ : ∃ U : OrthonormalBasis ι ℝ (EuclideanSpace ℝ ι),∀ i j,i≠j → ⟪R (U i),R (U j)⟫=0 := by
    let u := sr.eigenvectorBasis finrank_euclideanSpace
    refine ⟨u.reindex (Fintype.equivFin ι).symm,fun i j n=>?_⟩
    --> i j : ι;  n : i ≠ j
    --> ⊢ ⟪R ((u.reindex (Fintype.equivFin ι).symm) i), R ((u.reindex (Fintype.equivFin ι).symm) j)⟫ = 0
    simp only [OrthonormalBasis.reindex_apply]
    --> ⊢ ⟪R (u ((Fintype.equivFin ι).symm.symm i)), R (u ((Fintype.equivFin ι).symm.symm j))⟫ = 0
    rw [←R.adjoint_inner_right]
    --> ⊢ ⟪u ((Fintype.equivFin ι).symm.symm i), (ContinuousLinearMap.adjoint R) (R …)⟫ = 0
    erw [sr.apply_eigenvectorBasis]
    --> ⊢ ⟪…, ↑(sr.eigenvalues ⋯ ((Fintype.equivFin ι).symm.symm j)) • (sr.eigenvectorBasis ⋯) ((Fintype.equivFin ι).symm.symm j)⟫ = 0
    rw [inner_smul_right];/-> ⊢ … * ⟪u ((Fintype.equivFin ι).symm.symm i), …⟫ = 0 -/ exact mul_eq_zero_of_right _ (u.orthonormal.2 (by simpa using n))
  have rf (j f) : ⟪R (U j),J f⟫=⟪∑ i,U j i•b i,T f⟫ := by simp [hR,sum_inner,real_inner_smul_left,hr]
  obtain ⟨r,er⟩ : ∃ r : ι → W,∀ j,R (U j)=r j := ⟨_,fun _=>rfl⟩
  simp only [er] at rf o
  --> rf : ∀ (j : ι) (f : S), ⟪r j, J f⟫ = ⟪∑ x, (U j).ofLp x • b x, T f⟫
  --> o : ∀ (i j : ι), i ≠ j → ⟪r i, r j⟫ = 0
  have oe : Orthonormal ℝ fun j=>∑ i,U j i•b i := by
    rw [orthonormal_iff_ite];intro i j
    --> i j : ι  ⊢ ⟪∑ i_1, (U i).ofLp i_1 • b i_1, ∑ i, (U j).ofLp i • b i⟫ = if i = j then 1 else 0
    rw [hb.inner_sum,←orthonormal_iff_ite.1 U.orthonormal,PiLp.inner_apply];/-> ⊢ ∑ i_1, (starRingEnd ℝ) ((U i).ofLp i_1) * (U j).ofLp i_1 = ∑ i_1, ⟪(U i).ofLp i_1, (U j).ofLp i_1⟫ -/ simp [mul_comm]
  refine ⟨fun j i=>U j i,fun j=>if r j=0 then |Λ| else (‖r j‖^2)⁻¹,oe,fun h=>?_,fun j=>by positivity,fun f=>?_,?_⟩
  --> h : H  ⊢ ∑ j, ⟪∑ i, (fun j i => (U j).ofLp i) j i • b i, h⟫ ^ 2 = ∑ j, ⟪b j, h⟫ ^ 2
  · have := U.sum_sq_inner_left (WithLp.toLp 2 fun i=>⟪b i,h⟫)
    --> this : ∑ i, ⟪WithLp.toLp 2 fun i => ⟪b i, h⟫, U i⟫ ^ 2 = ‖WithLp.toLp 2 fun i => ⟪b i, h⟫‖ ^ 2
    simpa [PiLp.inner_apply,EuclideanSpace.norm_sq_eq,sum_inner,real_inner_smul_left] using this
  --> f : S
  --> ⊢ ∑ j, (fun j => if r j = 0 then |Λ| else (‖r j‖ ^ 2)⁻¹) j * ⟪∑ i, (fun j i => (U j).ofLp i) j i • b i, T f⟫ ^ 2 ≤ (q f) f
  · have : Orthonormal ℝ fun j : {j // r j≠0}=>‖r j‖⁻¹•r j := ⟨fun j=>by simp [norm_smul,j.2],fun i j n=>by simp [inner_smul_left,inner_smul_right,o i j (Subtype.val_injective.ne n)]⟩
    rw [←nj];refine le_trans (le_of_eq ?_) (bes this (J f))
    --> ⊢ … = ∑ j, ⟪‖r ↑j‖⁻¹ • r ↑j, J f⟫ ^ 2
    simp only [←rf]
    --> ⊢ ∑ x, (if r x = 0 then |Λ| else (‖r x‖ ^ 2)⁻¹) * ⟪r x, J f⟫ ^ 2 = ∑ j, ⟪‖r ↑j‖⁻¹ • r ↑j, J f⟫ ^ 2
    rw [←Fintype.sum_subtype_add_sum_subtype (fun j=>r j=0),sum_eq_zero (fun j _=>by simp [j.2]),zero_add]
    --> ⊢ ∑ i, (if r ↑i = 0 then |Λ| else (‖r ↑i‖ ^ 2)⁻¹) * ⟪r ↑i, J f⟫ ^ 2 = ∑ j, ⟪‖r ↑j‖⁻¹ • r ↑j, J f⟫ ^ 2
    exact sum_congr rfl fun j _=>by simp [j.2,real_inner_smul_left,mul_pow]
  --> ⊢ ∀ E ≤ Λ, ∀ (m : ℕ), Cnt q T E m → #{j | (fun j => if r j = 0 then |Λ| else (‖r j‖ ^ 2)⁻¹) j < E} ≤ m
  rintro E hE m ⟨κ,_,l,cm,hl⟩
  --> E : ℝ;  hE : E ≤ Λ;  m : ℕ;  κ : Type;  w✝ : Fintype κ;  l : κ → S →ₗ[ℝ] ℝ;  cm : Fintype.card κ ≤ m
  --> hl : ∀ (f : S), (∀ (k : κ), (l k) f = 0) → E * ⟪T f, T f⟫ ≤ (q f) f
  let L := LinearMap.pi l
  obtain ⟨G,hG⟩ := L.rangeRestrict.exists_rightInverse_of_surjective L.range_rangeRestrict
  --> G : ↥L.range →ₗ[ℝ] S;  hG : L.rangeRestrict ∘ₗ G = LinearMap.id
  let K := (L.ker.map J).topologicalClosure
  let g := K.mkQ.comp (J.comp G)
  have su : Surjective g := by
    intro z;obtain ⟨w,rfl⟩ := K.mkQ_surjective z
    --> w : W  ⊢ ∃ a, g a = K.mkQ w
    have : w∈K⊔(J.comp G).range := de.induction_on w (Submodule.isClosed_sup_finiteDimensional _ _ (Submodule.isClosed_topologicalClosure _)) fun f=>by
      --> f : S  ⊢ J f ∈ K ⊔ (J ∘ₗ G).range
      have : L (G (L.rangeRestrict f))=L f := congrArg Subtype.val (LinearMap.congr_fun hG (L.rangeRestrict f))
      exact Submodule.mem_sup.2 ⟨J (f-G (L.rangeRestrict f)),Submodule.le_topologicalClosure _ (Submodule.mem_map_of_mem (by simp [this])),_,⟨L.rangeRestrict f,rfl⟩,by simp⟩
    obtain ⟨a,ha,_,⟨v,rfl⟩,rfl⟩ := Submodule.mem_sup.1 this
    --> a : W;  ha : a ∈ K;  v : ↥L.range;  this : a + (J ∘ₗ G) v ∈ K ⊔ (J ∘ₗ G).range
    --> ⊢ ∃ a_1, g a_1 = K.mkQ (a + (J ∘ₗ G) v)
    exact ⟨v,by simpa [g] using ha⟩
  have := Module.Finite.of_surjective g su
  --> this : Module.Finite ℝ (W ⧸ K)
  have dm : Module.finrank ℝ (W⧸K)≤ m := (LinearMap.finrank_le_finrank_of_surjective su).trans (L.range.finrank_le.trans (by simpa using cm))
  rw [←Fintype.card_subtype]
  --> ⊢ Fintype.card { x // (fun j => if r j = 0 then |Λ| else (‖r j‖ ^ 2)⁻¹) x < E } ≤ m
  let A := {j // (if r j=0 then |Λ| else (‖r j‖^2)⁻¹)<E}
  have ha (j : A) : 0<‖r j‖^2 ∧ 1<E*‖r j‖^2 := by
    have := j.2
    --> this : (if r ↑j = 0 then |Λ| else (‖r ↑j‖ ^ 2)⁻¹) < E
    split_ifs at this with z
    --> z : r ↑j = 0;  this : |Λ| < E
    · linarith [le_abs_self Λ]
    --> z : ¬r ↑j = 0;  this : (‖r ↑j‖ ^ 2)⁻¹ < E
    exact ⟨by positivity,(inv_lt_iff_one_lt_mul₀ (by positivity)).1 this⟩
  refine (LinearIndependent.fintype_card_le_finrank (b:=fun j : A=>K.mkQ (r j)) ?_).trans dm
  --> ⊢ LinearIndependent ℝ fun j => K.mkQ (r ↑j)
  rw [Fintype.linearIndependent_iff];intro c hc j
  --> c : A → ℝ;  hc : ∑ i, c i • K.mkQ (r ↑i) = 0;  j : A  ⊢ c j = 0
  by_contra nz
  --> nz : ¬c j = 0  ⊢ False
  have E0 : 0≤E := by nlinarith [ha j]
  simp only [←map_smul,←map_sum] at hc
  --> hc : K.mkQ (∑ x, c x • r ↑x) = 0
  have cl : (K:Set W) ⊆ {v | E*∑ j : A,⟪r j,v⟫^2≤⟪v,v⟫} := closure_minimal (by
    --> ⊢ ↑(Submodule.map J L.ker).toAddSubmonoid ⊆ {v | E * ∑ j, ⟪r ↑j, v⟫ ^ 2 ≤ ⟪v, v⟫}
    rintro _ ⟨f,hf,rfl⟩
    --> f : S;  hf : f ∈ ↑L.ker  ⊢ J f ∈ {v | E * ∑ j, ⟪r ↑j, v⟫ ^ 2 ≤ ⟪v, v⟫}
    simp only [Set.mem_setOf_eq,rf,nj]
    --> ⊢ E * ∑ x, ⟪∑ x_1, (U ↑x).ofLp x_1 • b x_1, T f⟫ ^ 2 ≤ (q f) f
    exact (mul_le_mul_of_nonneg_left (bes (oe.comp (Subtype.val : A → ι) Subtype.val_injective) _) E0).trans (hl f (congrFun (show L f=0 from hf)))) (isClosed_le (by fun_prop) (by fun_prop))
  have z := cl ((Submodule.Quotient.mk_eq_zero K).1 hc)
  --> z : ∑ x, c x • r ↑x ∈ {v | E * ∑ j, ⟪r ↑j, v⟫ ^ 2 ≤ ⟪v, v⟫}
  have e (j : A) : ⟪r j,∑ i : A,c i•r i⟫=c j*‖r j‖^2 := by
    rw [inner_sum,Fintype.sum_eq_single j fun i n=>by simp [inner_smul_right,o j i (Subtype.val_injective.ne n.symm)]]
    --> ⊢ ⟪r ↑j, c j • r ↑j⟫ = c j * ‖r ↑j‖ ^ 2
    simp [inner_smul_right]
  simp only [Set.mem_setOf_eq,sum_inner,real_inner_smul_left,e,mul_sum] at z
  --> z : ∑ x, E * (c x * ‖r ↑x‖ ^ 2) ^ 2 ≤ ∑ x, c x * (c x * ‖r ↑x‖ ^ 2)
  have p (i) := mul_pos (ha i).1 (sub_pos.2 (ha i).2)
  --> p : ∀ (i : A), 0 < ‖r ↑i‖ ^ 2 * (E * ‖r ↑i‖ ^ 2 - 1)
  exact z.not_gt (sum_lt_sum (fun i _=>by nlinarith only [mul_nonneg (p i).le (sq_nonneg (c i))]) ⟨j,mem_univ _,by nlinarith only [mul_pos (p j) (sq_pos_of_ne_zero nz)]⟩)
end
abbrev PM {X : Type} [MeasurableSpace X] (μ : Measure X) (n : ℕ) := Measure.pi fun _ : Fin n=>μ
section
variable {X : Type} [NormedAddCommGroup X] [ProperSpace X] [MeasurableSpace X] [BorelSpace X] {μ : Measure X} [CS μ] {n : ℕ} {ι : Type} [Fintype ι] [DecidableEq ι]
lemma upd (i : Fin n) {F : (Fin n → X) → ℝ} (h : Integrable F (PM μ n)) : Integrable (fun x=>∫ y,F (update x i y) ∂μ) (PM μ n) ∧ ∫ x,F x ∂PM μ n=∫ x,∫ y,F (update x i y) ∂μ ∂PM μ n := by
  have m : MeasurePreserving (fun p : (Fin n → X)×X=>update p.1 i p.2) ((PM μ n).prod μ) (PM μ n) := by
    refine ⟨measurable_update',(Measure.pi_eq fun s hs=>?_).symm⟩
    --> s : Fin n → Set X;  hs : ∀ (i : Fin n), MeasurableSet (s i)
    --> ⊢ (Measure.map (fun p => update p.1 i p.2) ((PM μ n).prod μ)) (Set.univ.pi s) = ∏ i, μ (s i)
    rw [Measure.map_apply measurable_update' (.univ_pi hs)]
    --> ⊢ ((PM μ n).prod μ) ((fun p => update p.1 i p.2) ⁻¹' Set.univ.pi s) = ∏ i, μ (s i)
    have : (fun p : (Fin n → X)×X=>update p.1 i p.2) ⁻¹' Set.univ.pi s=Set.univ.pi (update s i Set.univ) ×ˢ s i := by
      ext p;simp only [Set.mem_preimage,Set.mem_univ_pi,Set.mem_prod,update_apply];/-> p : (Fin n → X) × X  ⊢ (∀ (i_1 : Fin n), (if i_1 = i then p.2 else p.1 i_1) ∈ s i_1) ↔ (∀ (i_1 : Fin n), p.1 i_1 ∈ if i_1 = i then Set.univ else s i_1) ∧ p.2 ∈ s i -/ grind
    rw [this,Measure.prod_prod,Measure.pi_pi,←prod_erase_mul _ _ (mem_univ i),←prod_erase_mul univ _ (mem_univ i)]
    --> ⊢ (∏ x ∈ univ.erase i, μ (update s i Set.univ x)) * μ (update s i Set.univ i) * μ (s i) = (∏ x ∈ univ.erase i, μ (s x)) * μ (s i)
    simp only [update_self,measure_univ,mul_one];congr 1
    --> ⊢ ∏ x ∈ univ.erase i, μ (update s i Set.univ x) = ∏ x ∈ univ.erase i, μ (s x)
    exact prod_congr rfl fun j h=>by rw [update_of_ne (ne_of_mem_erase h)]
  have a := m.integrable_comp_of_integrable h
  --> a : Integrable (F ∘ fun p => update p.1 i p.2) ((PM μ n).prod μ)
  refine ⟨a.integral_prod_left,Eq.trans ?_ (integral_prod _ a)⟩
  --> ⊢ ∫ (x : Fin n → X), F x ∂PM μ n = ∫ (z : (Fin n → X) × X), (F ∘ fun p => update p.1 i p.2) z ∂(PM μ n).prod μ
  have := integral_map m.measurable.aemeasurable (m.map_eq.symm ▸ h.1)
  --> this : ∫ (y : Fin n → X), F y ∂Measure.map (fun p => update p.1 i p.2) ((PM μ n).prod μ) = ∫ (x : (Fin n → X) × X), F (update x.1 i x.2) ∂(PM μ n).prod μ
  rwa [m.map_eq] at this
def Sl (μ : Measure X) [CS μ] (i : Fin n) (x : Fin n → X) : C(Fin n → X,ℝ) →ₗ[ℝ] Lp ℝ 2 μ := (TL μ) ∘ₗ ⟨⟨fun F=>⟨fun y=>F (update x i y),by fun_prop⟩,fun _ _=>rfl⟩,fun _ _=>rfl⟩
lemma Sli (i : Fin n) (x F G) : ⟪Sl μ i x F,Sl μ i x G⟫=∫ y,F (update x i y)*G (update x i y) ∂μ := TLi _ _
lemma Sle (i : Fin n) (x f G) : ⟪TL μ f,Sl μ i x G⟫=∫ y,f y*G (update x i y) ∂μ := TLi _ _
@[fun_prop] lemma Slc (i : Fin n) (F) : Continuous fun x=>Sl μ i x F := by
  refine continuous_iff_continuousAt.2 fun z=>tendsto_iff_norm_sub_tendsto_zero.2 ?_
  --> z : Fin n → X
  --> ⊢ Filter.Tendsto (fun e => ‖(Sl μ i e) F - (fun x => (Sl μ i x) F) z‖) (nhds z) (nhds 0)
  have : Continuous fun x=>‖Sl μ i x F-Sl μ i z F‖ := by
    simp only [norm_eq_sqrt_real_inner,Sl,LinearMap.comp_apply,←map_sub,TLi]
    exact (cpar (by dsimp;fun_prop)).sqrt
  simpa using this.tendsto z
lemma SlI (i : Fin n) (F G) : ⟪TL (PM μ n) F,TL (PM μ n) G⟫=∫ x,⟪Sl μ i x F,Sl μ i x G⟫ ∂PM μ n := by
  simp only [Sli,TLi];/-> ⊢ ∫ (x : Fin n → X), F x * G x ∂PM μ n = ∫ (x : Fin n → X), ∫ (y : X), F (update x i y) * G (update x i y) ∂μ ∂PM μ n -/ exact (upd i (F:=fun x=>F x*G x) cint).2
lemma Sls {i : Fin n} {x} {F : C(Fin n → X,ℝ)} {c : ℝ} {f : C(X,ℝ)} (h : ∀ y,F (update x i y)=c*f y) : Sl μ i x F=c•TL μ f := by
  rw [←map_smul];/-> ⊢ (Sl μ i x) F = (TL μ) (c • f) -/ exact congrArg (TL μ) (ContinuousMap.ext h)
def ten (e : ι → C(X,ℝ)) (I : Fin n → ι) : C(Fin n → X,ℝ) := ⟨fun x=>∏ i,e (I i) (x i),by fun_prop⟩
def Pj (μ : Measure X) [CS μ] (i : Fin n) (f : C(X,ℝ)) : Module.End ℝ C(Fin n → X,ℝ) where
  toFun F := ⟨fun x=>⟪TL μ f,Sl μ i x F⟫*f (x i),by fun_prop⟩
  map_add' _ _ := by ext;/-> a✝ : Fin n → X  ⊢ { toFun := fun x => ⟪(TL μ) f, (Sl μ i x) (x✝¹ + x✝)⟫ * f (x i), continuous_toFun := ⋯ } a✝ = ({ toFun := fun x => ⟪(TL μ) f, (Sl μ i x) x✝¹⟫ * f (x i), continuous_toFun := ⋯ } + { toFun := fun x => ⟪(TL μ) f, (Sl μ i x) x✝⟫ * f (x i), continuous_toFun := ⋯ }) a✝ -/ simp [inner_add_right,add_mul]
  map_smul' _ _ := by ext;/-> a✝ : Fin n → X  ⊢ { toFun := fun x => ⟪(TL μ) f, (Sl μ i x) (x✝¹ • x✝)⟫ * f (x i), continuous_toFun := ⋯ } a✝ = ((RingHom.id ℝ) x✝¹ • { toFun := fun x => ⟪(TL μ) f, (Sl μ i x) x✝⟫ * f (x i), continuous_toFun := ⋯ }) a✝ -/ simp [inner_smul_right,mul_assoc]
lemma SlP (i : Fin n) (x f F) : Sl μ i x (Pj μ i f F)=⟪TL μ f,Sl μ i x F⟫•TL μ f := Sls fun y=>by simp [Pj,Sle]
variable {e : ι → C(X,ℝ)} (o : Orthonormal ℝ fun j=>TL μ (e j))
include o
lemma teno : Orthonormal ℝ fun I=>TL (PM μ n) (ten e I) := by
  simp only [orthonormal_iff_ite,TLi] at o ⊢;intro I J
  --> o : ∀ (i j : ι), ∫ (x : X), (e i) x * (e j) x ∂μ = if i = j then 1 else 0;  I J : Fin n → ι
  --> ⊢ ∫ (x : Fin n → X), (ten e I) x * (ten e J) x ∂PM μ n = if I = J then 1 else 0
  simp only [ten,ContinuousMap.coe_mk,←prod_mul_distrib]
  --> ⊢ ∫ (x : Fin n → X), ∏ x_1, (e (I x_1)) (x x_1) * (e (J x_1)) (x x_1) ∂PM μ n = if I = J then 1 else 0
  rw [integral_fintype_prod_eq_prod (fun i x=>e (I i) x*e (J i) x)]
  --> ⊢ ∏ i, ∫ (x : X), (e (I i)) x * (e (J i)) x ∂μ = if I = J then 1 else 0
  simp [o,prod_boole,funext_iff]
lemma tenb (i : Fin n) (F) (l : ι → ℝ) (h : ∀ j,0≤l j) : ∑ I,l (I i)*⟪TL (PM μ n) (ten e I),TL _ F⟫^2≤∫ x,∑ j,l j*⟪TL μ (e j),Sl μ i x F⟫^2 ∂PM μ n := by
  rw [integral_finset_sum _ fun _ _=>cint,←Fintype.sum_fiberwise (fun I : Fin n → ι=>I i)]
  --> ⊢ ∑ j, ∑ i_1, l (↑i_1 i) * ⟪(TL (PM μ n)) (ten e ↑i_1), (TL (PM μ n)) F⟫ ^ 2 ≤ ∑ i_1, ∫ (a : Fin n → X), l i_1 * ⟪(TL μ) (e i_1), (Sl μ i a) F⟫ ^ 2 ∂PM μ n
  refine sum_le_sum fun j _=>?_
  --> j : ι;  x✝ : j ∈ univ  ⊢ … ≤ ∫ (a : Fin n → X), l j * ⟪(TL μ) (e j), (Sl μ i a) F⟫ ^ 2 ∂PM μ n
  have u : ⟪TL μ (e j),TL μ (e j)⟫=1 := by simp [o.1 j]
  have := mul_le_mul_of_nonneg_left (bes ((teno o).comp (Subtype.val : {I : Fin n → ι // I i=j} → _) Subtype.val_injective) (TL _ (Pj μ i (e j) F))) (h j)
  --> this : l j * ∑ j_1, ⟪((fun I => (TL (PM μ n)) (ten e I)) ∘ Subtype.val) j_1, (TL (PM μ n)) ((Pj μ i (e j)) F)⟫ ^ 2 ≤ l j * ⟪(TL (PM μ n)) ((Pj μ i (e j)) F), (TL (PM μ n)) ((Pj μ i (e j)) F)⟫
  refine le_trans (le_of_eq ?_) (this.trans_eq ?_)
  --> ⊢ … = l j * ∑ j_1, ⟪((fun I => (TL (PM μ n)) (ten e I)) ∘ Subtype.val) j_1, (TL (PM μ n)) ((Pj μ i (e j)) F)⟫ ^ 2
  · rw [mul_sum];refine sum_congr rfl fun ⟨I,h⟩ _=>?_
    --> x✝¹ : { i_1 // i_1 i = j };  I : Fin n → ι;  h : I i = j;  x✝ : ⟨I, h⟩ ∈ univ
    --> ⊢ l (↑⟨I, h⟩ i) * ⟪(TL (PM μ n)) (ten e ↑⟨I, h⟩), (TL (PM μ n)) F⟫ ^ 2 = l j * ⟪… ⟨I, h⟩, (TL (PM μ n)) ((Pj μ i (e j)) F)⟫ ^ 2
    have this (x) : Sl μ i x (ten e I)=(∏ k∈univ.erase i,e (I k) (x k))•TL μ (e j) := Sls fun y=>by
      --> x : Fin n → X;  y : X  ⊢ (ten e I) (update x i y) = (∏ k ∈ univ.erase i, (e (I k)) (x k)) * (e j) y
      simp only [ten,ContinuousMap.coe_mk]
      --> ⊢ ∏ i_1, (e (I i_1)) (update x i y i_1) = (∏ k ∈ univ.erase i, (e (I k)) (x k)) * (e j) y
      rw [←prod_erase_mul _ _ (mem_univ i),update_self,h];congr 1
      --> ⊢ ∏ x_1 ∈ univ.erase i, (e (I x_1)) (update x i y x_1) = ∏ k ∈ univ.erase i, (e (I k)) (x k)
      exact prod_congr rfl fun j h=>by rw [update_of_ne (ne_of_mem_erase h)]
    simp only [comp_def,h,SlI i,SlP,this,real_inner_smul_left,real_inner_smul_right,u,mul_one,one_mul,mul_comm]
  --> ⊢ l j * ⟪(TL (PM μ n)) ((Pj μ i (e j)) F), (TL (PM μ n)) ((Pj μ i (e j)) F)⟫ = …
  · simp only [SlI i,SlP,real_inner_smul_left,real_inner_smul_right,u,mul_one,integral_const_mul,sq]
lemma tenu (F) (D : Fin n → (Fin n → X) → ℝ) (hi : ∀ i,Integrable (D i) (PM μ n)) (h : ∀ i x,⟪Sl μ i x F,Sl μ i x F⟫-∑ j,⟪TL μ (e j),Sl μ i x F⟫^2≤∫ y,D i (update x i y) ∂μ) : ⟪TL (PM μ n) F,TL _ F⟫-∑ I,⟪TL (PM μ n) (ten e I),TL _ F⟫^2≤∑ i,∫ x,D i x ∂PM μ n := by
  let V (s : Finset (Fin n)) := Submodule.span ℝ {G : C(Fin n → X,ℝ) | ∃ (f : Fin n → C(X,ℝ)) (g : (Fin n → X) → ℝ),(∀ i∈s,f i∈Set.range e) ∧ ∀ x,G x=(∏ i∈s,f i (x i))*g fun i=>if i∈s then 0 else x i}
  have this (s) : ∃ G∈V s,⟪TL (PM μ n) (F-G),TL _ (F-G)⟫≤∑ i∈s,∫ x,D i x ∂PM μ n := by
    induction s using Finset.induction_on with
    --> ⊢ ∃ G ∈ V ∅, ⟪(TL (PM μ n)) (F - G), (TL (PM μ n)) (F - G)⟫ ≤ ∑ i ∈ ∅, ∫ (x : Fin n → X), D i x ∂PM μ n
    | empty => exact ⟨F,Submodule.subset_span ⟨0,F,by simp⟩,by simp⟩
    | insert i s ni ih =>
      --> i : Fin n;  ni : i ∉ s
      --> ih : ∃ G ∈ V s, ⟪(TL (PM μ n)) (F - G), (TL (PM μ n)) (F - G)⟫ ≤ ∑ i ∈ s, ∫ (x : Fin n → X), D i x ∂PM μ n
      --> ⊢ ∃ G ∈ V (insert i s), … ≤ ∑ i ∈ insert i s, ∫ (x : Fin n → X), D i x ∂PM μ n
      obtain ⟨G,a,b⟩ := ih
      --> G : C(Fin n → X, ℝ);  a : G ∈ V s
      --> b : ⟪(TL (PM μ n)) (F - G), (TL (PM μ n)) (F - G)⟫ ≤ ∑ i ∈ s, ∫ (x : Fin n → X), D i x ∂PM μ n
      refine ⟨∑ j,Pj μ i (e j) G,sum_mem fun j _=>?_,?_⟩
      --> j : ι;  x✝ : j ∈ univ  ⊢ (Pj μ i (e j)) G ∈ V (insert i s)
      · refine (show V s≤(V (insert i s)).comap (Pj μ i (e j)) from Submodule.span_le.2 ?_) a
        --> ⊢ {G | ∃ f g, (∀ i ∈ s, f i ∈ Set.range e) ∧ ∀ (x : Fin n → X), G x = (∏ i ∈ s, (f i) (x i)) * g fun i => if i ∈ s then 0 else x i} ⊆ ↑(Submodule.comap (Pj μ i (e j)) (V (insert i s)))
        rintro G ⟨f,g,a,b⟩
        --> a✝ : G✝ ∈ V s
        --> b✝ : ⟪(TL (PM μ n)) (F - G✝), (TL (PM μ n)) (F - G✝)⟫ ≤ ∑ i ∈ s, ∫ (x : Fin n → X), D i x ∂PM μ n
        --> f : Fin n → C(X, ℝ);  g : (Fin n → X) → ℝ;  a : ∀ i ∈ s, f i ∈ Set.range e
        --> b : ∀ (x : Fin n → X), G x = (∏ i ∈ s, (f i) (x i)) * g fun i => if i ∈ s then 0 else x i
        --> ⊢ G ∈ ↑(Submodule.comap (Pj μ i (e j)) (V (insert i s)))
        refine Submodule.subset_span ⟨update f i (e j),fun x=>∫ y,e j y*g (update x i y) ∂μ,by grind,fun x=>?_⟩
        --> x : Fin n → X
        --> ⊢ ((Pj μ i (e j)) G) x = (∏ i_1 ∈ insert i s, (update f i (e j) i_1) (x i_1)) * (fun x => ∫ (y : X), (e j) y * g (update x i y) ∂μ) fun i_1 => if i_1 ∈ insert i s then 0 else x i_1
        have p (y) : ∏ k∈s,f k (update x i y k)=∏ k∈s,update f i (e j) k (x k) := prod_congr rfl fun k h=>by simp [ne_of_mem_of_not_mem h ni]
        have q (y) : (fun k=>if k∈s then 0 else update x i y k)=update (fun k=>if k∈insert i s then 0 else x k) i y := by ext k;/-> k : Fin n  ⊢ (if k ∈ s then 0 else update x i y k) = update (fun k => if k ∈ insert i s then 0 else x k) i y k -/ grind
        change ⟪_,_⟫*_=_
        --> ⊢ ⟪(TL μ) (e j), (Sl μ i x) G⟫ * (e j) (x i) = …
        simp only [Sle,b,p,q,prod_insert ni,update_self,mul_left_comm (e j _),integral_const_mul];/-> ⊢ ((∏ k ∈ s, (update f i (e j) k) (x k)) * ∫ (a : X), (e j) a * g (update (fun k => if k ∈ insert i s then 0 else x k) i a) ∂μ) * (e j) (x i) = ((e j) (x i) * ∏ k ∈ s, (update f i (e j) k) (x k)) * ∫ (y : X), (e j) y * g (update (fun k => if k ∈ insert i s then 0 else x k) i y) ∂μ -/ ring
      --> ⊢ ⟪(TL (PM μ n)) (F - ∑ j, (Pj μ i (e j)) G), (TL (PM μ n)) (F - ∑ j, (Pj μ i (e j)) G)⟫ ≤ …
      · rw [sum_insert ni];refine le_trans ?_ (add_le_add le_rfl b)
        --> ⊢ … ≤ ∫ (x : Fin n → X), D i x ∂PM μ n + ⟪(TL (PM μ n)) (F - G), (TL (PM μ n)) (F - G)⟫
        rw [SlI i,SlI i,(upd i (hi i)).2,←integral_add (upd i (hi i)).1 cint]
        --> ⊢ ∫ (x : Fin n → X), ⟪(Sl μ i x) (F - ∑ j, (Pj μ i (e j)) G), (Sl μ i x) (F - ∑ j, (Pj μ i (e j)) G)⟫ ∂PM μ n ≤ ∫ (a : Fin n → X), ∫ (y : X), D i (update a i y) ∂μ + ⟪(Sl μ i a) (F - G), (Sl μ i a) (F - G)⟫ ∂PM μ n
        refine integral_mono cint ((upd i (hi i)).1.add cint) fun x=>?_
        --> x : Fin n → X  ⊢ … ≤ ∫ (y : X), D i (update x i y) ∂μ + ⟪(Sl μ i x) (F - G), (Sl μ i x) (F - G)⟫
        have := bes o (Sl μ i x F-Sl μ i x G)
        --> this : ∑ j, ⟪(TL μ) (e j), (Sl μ i x) F - (Sl μ i x) G⟫ ^ 2 ≤ ⟪(Sl μ i x) F - (Sl μ i x) G, (Sl μ i x) F - (Sl μ i x) G⟫
        simp only [map_sub,map_sum,SlP,dis o]
        --> ⊢ ⟪(Sl μ i x) F, (Sl μ i x) F⟫ - ∑ j, ⟪(TL μ) (e j), (Sl μ i x) F⟫ ^ 2 + ∑ j, (⟪(TL μ) (e j), (Sl μ i x) F⟫ - ⟪(TL μ) (e j), (Sl μ i x) G⟫) ^ 2 ≤ ∫ (y : X), D i (update x i y) ∂μ + ⟪(Sl μ i x) F - (Sl μ i x) G, (Sl μ i x) F - (Sl μ i x) G⟫
        simp only [inner_sub_right (TL μ _)] at this
        --> this : ∑ x_1, (⟪(TL μ) (e x_1), (Sl μ i x) F⟫ - ⟪(TL μ) (e x_1), (Sl μ i x) G⟫) ^ 2 ≤ …
        exact add_le_add (h i x) this
  --> this : ∀ (s : Finset (Fin n)), ∃ G ∈ V s, ⟪(TL (PM μ n)) (F - G), (TL (PM μ n)) (F - G)⟫ ≤ ∑ i ∈ s, ∫ (x : Fin n → X), D i x ∂PM μ n
  obtain ⟨G,a,b⟩ := this univ
  --> G : C(Fin n → X, ℝ);  a : G ∈ V univ
  --> b : ⟪(TL (PM μ n)) (F - G), (TL (PM μ n)) (F - G)⟫ ≤ ∑ i, ∫ (x : Fin n → X), D i x ∂PM μ n
  have : V univ≤Submodule.span ℝ (Set.range (ten e)) := Submodule.span_le.2 fun G ⟨f,g,a,b⟩=>by
    --> a✝ : G✝ ∈ V univ
    --> b✝ : ⟪(TL (PM μ n)) (F - G✝), (TL (PM μ n)) (F - G✝)⟫ ≤ ∑ i, ∫ (x : Fin n → X), D i x ∂PM μ n
    --> x✝ : G ∈ {G | ∃ f g, (∀ i ∈ univ, f i ∈ Set.range e) ∧ ∀ (x : Fin n → X), G x = (∏ i, (f i) (x i)) * g fun i => if i ∈ univ then 0 else x i}
    --> f : Fin n → C(X, ℝ);  g : (Fin n → X) → ℝ;  a : ∀ i ∈ univ, f i ∈ Set.range e
    --> b : ∀ (x : Fin n → X), G x = (∏ i, (f i) (x i)) * g fun i => if i ∈ univ then 0 else x i
    --> ⊢ G ∈ ↑(Submodule.span ℝ (Set.range (ten e)))
    choose I hI using fun i=>a i (mem_univ _)
    --> I : Fin n → ι;  hI : ∀ (i : Fin n), e (I i) = f i
    have : G=g (fun _=>0)•ten e I := by ext;/-> a✝ : Fin n → X  ⊢ G a✝ = ((g fun x => 0) • ten e I) a✝ -/ simp [b,ten,hI,mul_comm]
    --> this : G = (g fun x => 0) • ten e I
    rw [this];/-> ⊢ (g fun x => 0) • ten e I ∈ ↑(Submodule.span ℝ (Set.range (ten e))) -/ exact Submodule.smul_mem _ _ (Submodule.subset_span ⟨I,rfl⟩)
  obtain ⟨c,rfl⟩ := (Submodule.mem_span_range_iff_exists_fun ℝ).1 (this a)
  --> c : (Fin n → ι) → ℝ;  a : ∑ i, c i • ten e i ∈ V univ
  --> b : ⟪(TL (PM μ n)) (F - ∑ i, c i • ten e i), (TL (PM μ n)) (F - ∑ i, c i • ten e i)⟫ ≤ …
  simp only [map_sub,map_sum,map_smul,dis (teno o)] at b
  --> b : ⟪(TL (PM μ n)) F, (TL (PM μ n)) F⟫ - ∑ j, ⟪(TL (PM μ n)) (ten e j), (TL (PM μ n)) F⟫ ^ 2 + ∑ j, (⟪(TL (PM μ n)) (ten e j), (TL (PM μ n)) F⟫ - c j) ^ 2 ≤ …
  exact (le_add_of_nonneg_right (by positivity)).trans b
end
lemma fermi {μ : Measure Space} [CS μ] {n k up : ℕ} {ι : Type} [Fintype ι] [DecidableEq ι] {e : ι → C(Space,ℝ)} (o : Orthonormal ℝ fun j=>TL μ (e j)) (F : Fin k → C(Fin n → Space,ℝ)) (oF : Orthonormal ℝ fun a=>TL (PM μ n) (F a)) (p : ∀ a,Pauli up (F a)) (z : ι → ℝ) (hz : ∀ j,0≤z j) : ∑ I,(∑ a,⟪TL (PM μ n) (ten e I),TL _ (F a)⟫^2)*∏ i,z (I i)≤(∏ j,(1+z j))^2 := by
  let c (I a) := ⟪TL (PM μ n) (ten e I),TL _ (F a)⟫
  have sw (I a) (i j : Fin n) (ne : i≠j) (h : i.val<up ↔ j.val<up) : c (I∘Equiv.swap i j) a= -c I a := by
    simp only [c,TLi]
    --> ⊢ ∫ (x : Fin n → Space), (ten e (I ∘ ⇑(Equiv.swap i j))) x * (F a) x ∂PM μ n = -∫ (x : Fin n → Space), (ten e I) x * (F a) x ∂PM μ n
    rw [←(measurePreserving_piCongrLeft (fun _ : Fin n=>μ) (Equiv.swap i j)).symm.integral_comp',←integral_neg]
    --> ⊢ (∫ (x : Fin n → Space), (ten e (I ∘ ⇑(Equiv.swap i j))) ((MeasurableEquiv.piCongrLeft (fun x => Space) (Equiv.swap i j)).symm x) * (F a) ((MeasurableEquiv.piCongrLeft (fun x => Space) (Equiv.swap i j)).symm x) ∂Measure.pi fun x => μ) = ∫ (a_1 : Fin n → Space), -((ten e I) a_1 * (F a) a_1) ∂PM μ n
    congr 1;ext x
    --> x : Fin n → Space  ⊢ … = -((ten e I) x * (F a) x)
    change (∏ k,e (I (Equiv.swap i j k)) (x (Equiv.swap i j k)))*F a (x∘Equiv.swap i j)=_
    --> ⊢ (∏ k, (e (I ((Equiv.swap i j) k))) (x ((Equiv.swap i j) k))) * (F a) (x ∘ ⇑(Equiv.swap i j)) = -((ten e I) x * (F a) x)
    rw [p a i j ne h,Equiv.prod_comp _ fun k=>e (I k) (x k),mul_neg];/-> ⊢ -((∏ i, (e (I i)) (x i)) * (F a) x) = -((ten e I) x * (F a) x) -/ rfl
  let S (I) := ∑ a,c I a^2
  have pe (m) : ∀ s : Equiv.Perm (Fin n),#s.support< m → (∀ i,(s i).val<up ↔ i.val<up) → ∀ I a,c (I∘s) a=(s.sign:ℤ)*c I a := by
    induction m with
    --> ⊢ ∀ (s : Equiv.Perm (Fin n)), #s.support < 0 → …
    | zero => simp
    | succ m ih =>
      --> ih : ∀ (s : Equiv.Perm (Fin n)), #s.support < m → (∀ (i : Fin n), ↑(s i) < up ↔ ↑i < up) → ∀ (I : Fin n → ι) (a : Fin k), c (I ∘ ⇑s) a = ↑↑(Equiv.Perm.sign s) * c I a
      --> ⊢ ∀ (s : Equiv.Perm (Fin n)), #s.support < m + 1 → …
      intro s hm h I a
      --> s : Equiv.Perm (Fin n);  hm : #s.support < m + 1;  h : ∀ (i : Fin n), ↑(s i) < up ↔ ↑i < up
      --> I : Fin n → ι;  a : Fin k
      by_cases z : s=1
      --> hz : ∀ (j : ι), 0 ≤ z✝ j;  z : s = 1
      · simp [z]
      --> hz : ∀ (j : ι), 0 ≤ z✝ j;  z : ¬s = 1
      obtain ⟨i,hi⟩ : ∃ i,s i≠i := by contrapose! z;/-> z : ∀ (i : Fin n), s i = i  ⊢ s = 1 -/ exact Equiv.ext z
      have := ih (Equiv.swap i (s i)*s) (by have := Equiv.Perm.card_support_swap_mul hi;omega) (fun j=>by have := h i;have := h j;simp only [Equiv.Perm.mul_apply,Equiv.swap_apply_def];split_ifs <;> omega) (I∘Equiv.swap i (s i)) a
      --> this : c ((I ∘ ⇑(Equiv.swap i (s i))) ∘ ⇑(Equiv.swap i (s i) * s)) a = ↑↑(Equiv.Perm.sign (Equiv.swap i (s i) * s)) * c (I ∘ ⇑(Equiv.swap i (s i))) a
      rw [sw _ _ _ _ hi.symm (h i).symm] at this
      --> this : … = … * -c I a
      simpa [comp_def,hi.symm] using this
  let J (I : Fin n → ι) (i : Fin n) := (decide (i.val<up),I i)
  let A := univ.filter fun I=>Injective (J I)
  change ∑ I,S I*_≤_
  --> ⊢ ∑ I, S I * ∏ i, z (I i) ≤ (∏ j, (1 + z j)) ^ 2
  rw [←sum_subset (subset_univ A) (fun I _ h=>by
    --> I : Fin n → ι;  x✝ : I ∈ univ;  h : I ∉ A  ⊢ S I * ∏ i, z (I i) = 0
    obtain ⟨i,j,a,b⟩ := not_injective_iff.1 (show ¬Injective (J I) by simpa [A] using h)
    --> i j : Fin n;  a : J I i = J I j;  b : i ≠ j
    simp only [J,Prod.mk.injEq,decide_eq_decide] at a
    --> a : (↑i < up ↔ ↑j < up) ∧ I i = I j
    have e : I∘Equiv.swap i j=I := funext (Equiv.apply_swap_eq_self a.2)
    have this (k) : c I k=0 := by have := sw I k i j b a.1;rw [e] at this;/-> this : c I k = -c I k -/ linarith
    simp [S,this]),←sum_fiberwise A (fun I=>univ.image (J I)),show (∏ j,(1+z j))^2=∏ j : Bool×ι,(1+z j.2) by simp [Fintype.prod_prod_type],prod_one_add,powerset_univ]
  --> ⊢ ∑ j, ∑ i ∈ A with image (J i) univ = j, S i * ∏ i_1, z (i i_1) ≤ ∑ t, ∏ i ∈ t, z i.2
  refine sum_le_sum fun t _=>?_
  --> t : Finset (Bool × ι);  x✝ : t ∈ univ
  --> ⊢ ∑ i ∈ A with image (J i) univ = t, S i * ∏ i_1, z (i i_1) ≤ ∏ i ∈ t, z i.2
  set B := A.filter fun I=>univ.image (J I)=t
  --> ⊢ ∑ i ∈ B, S i * ∏ i_1, z (i i_1) ≤ ∏ i ∈ t, z i.2
  have mb (I) (h : I∈B) : Injective (J I) ∧ univ.image (J I)=t := by simpa [A,B] using h
  rw [sum_congr rfl (g:=fun I=>S I*∏ j∈t,z j.2) (fun I h=>by rw [←(mb I h).2,prod_image (mb I h).1.injOn]),←sum_mul]
  --> ⊢ (∑ i ∈ B, S i) * ∏ j ∈ t, z j.2 ≤ ∏ i ∈ t, z i.2
  refine mul_le_of_le_one_left (prod_nonneg fun _ _=>hz _) ?_
  --> ⊢ ∑ i ∈ B, S i ≤ 1
  obtain h|⟨I,hI⟩ := B.eq_empty_or_nonempty
  --> h : B = ∅
  · simp [h]
  --> I : Fin n → ι;  hI : I ∈ B
  have eq (K) (h : K∈B) : S K=S I ∧ (∑ a,c I a*c K a)^2=S I^2 := by
    have this (i) : ∃ j,J I j=J K i := by
      have := mem_image_of_mem (J K) (mem_univ i)
      --> this : J K i ∈ image (J K) univ
      rw [(mb K h).2,←(mb I hI).2] at this;/-> this : J K i ∈ image (J I) univ -/ simpa using this
    choose s hs using this
    --> s : Fin n → Fin n;  hs : ∀ (i : Fin n), J I (s i) = J K i
    have inj : Injective s := fun i j e=>(mb K h).1 (by rw [←hs,←hs,e])
    simp only [J,Prod.mk.injEq,decide_eq_decide] at hs
    --> hs : ∀ (i : Fin n), (↑(s i) < up ↔ ↑i < up) ∧ I (s i) = K i
    let u : Equiv.Perm (Fin n) := Equiv.ofBijective s inj.bijective_of_finite
    have := pe _ u (Nat.lt_succ_self _) (fun i=>(hs i).1) I
    --> this : ∀ (a : Fin k), c (I ∘ ⇑u) a = ↑↑(Equiv.Perm.sign u) * c I a
    rw [show I∘u=K from funext fun i=>(hs i).2] at this
    --> this : ∀ (a : Fin k), c K a = ↑↑(Equiv.Perm.sign u) * c I a
    rcases Int.units_eq_one_or u.sign with h|h <;> simp [S,this,h,sq]
  have b := (teno o).sum_inner_products_le (s:=B) (∑ a,c I a•TL (PM μ n) (F a))
  --> b : ∑ i ∈ B, ‖⟪(TL (PM μ n)) (ten e i), ∑ a, c I a • (TL (PM μ n)) (F a)⟫‖ ^ 2 ≤ ‖∑ a, c I a • (TL (PM μ n)) (F a)‖ ^ 2
  rw [←real_inner_self_eq_norm_sq,oF.inner_sum] at b
  --> b : … ≤ ∑ i, (starRingEnd ℝ) (c I i) * c I i
  simp only [Real.norm_eq_abs,sq_abs,inner_sum,real_inner_smul_right,conj_trivial,←sq] at b
  --> b : ∑ x ∈ B, (∑ x_1, c I x_1 * ⟪(TL (PM μ n)) (ten e x), (TL (PM μ n)) (F x_1)⟫) ^ 2 ≤ ∑ x, c I x ^ 2
  change ∑ K∈B,(∑ a,c I a*c K a)^2≤S I at b
  rw [sum_congr rfl fun K h=>(eq K h).2] at b
  --> b : ∑ K ∈ B, S I ^ 2 ≤ S I
  rw [sum_congr rfl fun K h=>(eq K h).1]
  --> ⊢ ∑ K ∈ B, S I ≤ 1
  simp only [sum_const,nsmul_eq_mul] at b ⊢
  --> b : ↑(#B) * S I ^ 2 ≤ S I  ⊢ ↑(#B) * S I ≤ 1
  rcases (show 0≤S I by positivity).eq_or_lt with h|h
  --> h : 0 = S I
  · simp [←h]
  --> h : 0 < S I
  nlinarith
lemma jens {ι : Type} [Fintype ι] (p l : ι → ℝ) (E : ℝ) (hp : ∀ i,0≤p i) (h1 : ∑ i,p i≤1) (h : ∑ i,l i*p i≤E) : Real.exp (-10*E)≤∑ i,p i*Real.exp (-10*l i)+(1-∑ i,p i) := by
  have t (x) : Real.exp (-10*E)*(1+10*E-10*x)≤Real.exp (-10*x) := by
    rw [show -10*x= -10*E+(10*E-10*x) by ring,Real.exp_add];gcongr;/-> ⊢ 1 + 10 * E - 10 * x ≤ Real.exp (10 * E - 10 * x) -/ linarith [Real.add_one_le_exp (10*E-10*x)]
  have a : ∑ i,(Real.exp (-10*E)*(1+10*E)*p i-10*Real.exp (-10*E)*(l i*p i))≤∑ i,p i*Real.exp (-10*l i) := sum_le_sum fun i _=>by linarith [mul_le_mul_of_nonneg_left (t (l i)) (hp i)]
  rw [sum_sub_distrib,←mul_sum,←mul_sum] at a
  --> a : Real.exp (-10 * E) * (1 + 10 * E) * ∑ i, p i - 10 * Real.exp (-10 * E) * ∑ i, l i * p i ≤ ∑ i, p i * Real.exp (-10 * l i)
  have b := mul_le_mul_of_nonneg_left (t 0) (sub_nonneg.2 h1)
  --> b : (1 - ∑ i, p i) * (Real.exp (-10 * E) * (1 + 10 * E - 10 * 0)) ≤ (1 - ∑ i, p i) * Real.exp (-10 * 0)
  simp only [mul_zero,Real.exp_zero] at b
  --> b : (1 - ∑ i, p i) * (Real.exp (-10 * E) * (1 + 10 * E - 0)) ≤ (1 - ∑ i, p i) * 1
  linarith [mul_le_mul_of_nonneg_left h (Real.exp_pos (-10*E)).le]
end
noncomputable section
open Finset Function Numerics
open scoped RealInnerProductSpace
lemma exe (x) : ex x=Real.exp x := by
  have this (x) : blur x=0 := by unfold blur;/-> ⊢ x + 1 / 3 - x - 1 / 3 = 0 -/ ring
  rw [ex,fz,this,add_zero]
def Nu (a : ℕ) : Space := if a=0 then !₂[0,0,-1.753] else !₂[0,0,2.475]
lemma Nd {a b} (h : a<2) (g : b<2) : ‖Nu a-Nu b‖=if a=b then 0 else 4.228 := by
  rw [←sq_eq_sq₀ (norm_nonneg _) (by positivity),nsq]
  --> ⊢ (Nu a - Nu b).ofLp 0 ^ 2 + (Nu a - Nu b).ofLp 1 ^ 2 + (Nu a - Nu b).ofLp 2 ^ 2 = (if a = b then 0 else 4.228) ^ 2
  interval_cases a <;> interval_cases b <;> simp [Nu] <;> norm_num
lemma Z0 (a) : 0≤Z a := Nat.cast_nonneg _
lemma dle {x y : Space} {a b c d : ℝ} (h : |x 0-y 0|≤a ∧ |x 1-y 1|≤b ∧ |x 2-y 2|≤c) (k : a^2+b^2+c^2≤d^2 ∧ 0≤d) : ‖x-y‖≤d := by
  refine le_of_sq_le_sq (le_trans ?_ k.1) k.2
  --> ⊢ ‖x - y‖ ^ 2 ≤ a ^ 2 + b ^ 2 + c ^ 2
  rw [nsq];have t {u v : ℝ} (h : |u|≤v) : u^2≤v^2 := sq_le_sq.2 (h.trans (le_abs_self _))
  --> ⊢ (x - y).ofLp 0 ^ 2 + (x - y).ofLp 1 ^ 2 + (x - y).ofLp 2 ^ 2 ≤ a ^ 2 + b ^ 2 + c ^ 2
  exact add_le_add (add_le_add (t h.1) (t h.2.1)) (t h.2.2)
lemma cell (g : ℕ → ℝ) (r n) (a : g 0≤r) (b : r<g n) : ∃ i<n,g i≤r ∧ r≤g (i+1) := by
  induction n with
  | zero => linarith
  | succ n ih =>
    rcases le_or_gt (g n) r with h|h
    · exact ⟨n,by omega,h,b.le⟩
    obtain ⟨i,a,b⟩ := ih h;exact ⟨i,by omega,b⟩
lemma uue (a k r) : uu a k r=∑ j∈range 20,cf a k j*kk (s k) (s k+be k j) r := sum_congr rfl fun j _=>by split_ifs with h <;> simp [*,pref,kk]
lemma uum (H : Facts) {a k r t} (ha : a<2) (hk : k∈range 25) (h : 0≤r) (g : r≤t) : uu a k t≤uu a k r := by
  simp only [uue,kk,exe];refine sum_le_sum fun j hj=>?_
  --> j : ℕ;  hj : j ∈ range 20
  --> ⊢ cf a k j * (√(2 * s k / (s k + be k j)) ^ 3 * Real.exp (-t ^ 2 / (s k + be k j))) ≤ cf a k j * (√(2 * s k / (s k + be k j)) ^ 3 * Real.exp (-r ^ 2 / (s k + be k j)))
  obtain ⟨_,b,c⟩ := H.2.1 k (mem_range.1 hk)
  --> left✝ : 0 ≤ w k;  b : 0 < s k;  c : ∀ j < 20, 0 < be k j ∧ ∀ a < 2, 0 ≤ cf a k j
  obtain ⟨c,d⟩ := c j (mem_range.1 hj)
  --> c : 0 < be k j;  d : ∀ a < 2, 0 ≤ cf a k j
  have := d a ha
  --> this : 0 ≤ cf a k j
  gcongr
lemma mmm : Monotone mm := fun a b h=>by
  --> ⊢ mm a ≤ mm b
  unfold mm;/-> ⊢ min a 1 - min a 1 ^ 2 / 2 ≤ min b 1 - min b 1 ^ 2 / 2 -/ nlinarith [min_le_min_right 1 h,min_le_right a 1,min_le_right b 1]
lemma wle (H : Facts) {f g : ℕ → ℝ} (h : ∀ k∈range 25,f k≤g k) : ∑ k∈range 25,w k*f k≤∑ k∈range 25,w k*g k := sum_le_sum fun k a=>mul_le_mul_of_nonneg_left (h k a) (H.2.1 k (mem_range.1 a)).1
def Ut (k : ℕ) (x : Space) := uu 0 k ‖x-Nu 0‖+uu 1 k ‖x-Nu 1‖
def Vc (x : Space) := ∑ k∈range 25,w k*(Ut k x-mm (Ut k x))
def Vn (x : Space) := Z 0/‖x-Nu 0‖+Z 1/‖x-Nu 1‖
@[fun_prop] lemma Vcc : Continuous Vc := by unfold Vc;simp only [Ut,mm,uue,kk,exe];fun_prop
lemma tailb (H : Facts) {x a} (h : x∈region) (ha : a<2) (g : 2.114≤‖x-Nu a‖) : Z a/‖x-Nu a‖-de a≤∑ k∈range 25,w k*uu a k ‖x-Nu a‖ := by
  have : ‖x-Nu a‖≤9 := dle (a:=2.9) (b:=4.1) (c:=7.3) (by
    --> ⊢ |x.ofLp 0 - (Nu a).ofLp 0| ≤ 2.9 ∧ |x.ofLp 1 - (Nu a).ofLp 1| ≤ 4.1 ∧ |x.ofLp 2 - (Nu a).ofLp 2| ≤ 7.3
    simp only [region,Set.mem_setOf_eq,abs_lt] at h
    --> h : (-2.9 < x.ofLp 0 ∧ x.ofLp 0 < 2.9) ∧ (-4.1 < x.ofLp 1 ∧ x.ofLp 1 < 4.1) ∧ -4.8 < x.ofLp 2 ∧ x.ofLp 2 < 4.8
    interval_cases a <;> simp [Nu,abs_le] <;> grind) (by norm_num)
  obtain ⟨i,hi,b,c⟩ := cell (fun i=>2.114+i/5000) ‖x-Nu a‖ 35000 (by simpa using g) (by push_cast;/-> ⊢ ‖x - Nu a‖ < 2.114 + 35000 / 5000 -/ linarith)
  --> i : ℕ;  hi : i < 35000;  b : 2.114 + ↑i / 5000 ≤ ‖x - Nu a‖;  c : ‖x - Nu a‖ ≤ 2.114 + ↑(i + 1) / 5000
  refine le_trans ?_ ((H.2.2.2.1 a ha i hi).trans (wle H fun k hk=>uum H ha hk (norm_nonneg _) c))
  --> ⊢ Z a / ‖x - Nu a‖ - de a ≤ Z a / (2.114 + ↑i / 5000) - de a
  have := Z0 a
  --> this : 0 ≤ Z a
  gcongr
lemma tri (x : Space) {a} (h : a<2) : 4.228≤‖x-Nu a‖+‖x-Nu (1-a)‖ := by
  have := dist_triangle_left (Nu a) (Nu (1-a)) x
  --> this : dist (Nu a) (Nu (1 - a)) ≤ dist x (Nu a) + dist x (Nu (1 - a))
  simp only [dist_eq_norm] at this
  --> this : ‖Nu a - Nu (1 - a)‖ ≤ ‖x - Nu a‖ + ‖x - Nu (1 - a)‖
  rwa [Nd h (by omega),if_neg (by omega)] at this
lemma Vout (H : Facts) {x c} (h : x∈region) (hc : c<nc+1) (a : 2.114≤‖x-Nu 0‖) (b : 2.114≤‖x-Nu 1‖) : th c≤Vc x-Vn x := by
  have := wle H fun k hk=>mmm (add_le_add (uum H two_pos hk (by norm_num) a) (uum H one_lt_two hk (by norm_num) b))
  --> this : ∑ k ∈ range 25, w k * mm (uu 0 k ‖x - Nu 0‖ + uu 1 k ‖x - Nu 1‖) ≤ ∑ k ∈ range 25, w k * mm (uu 0 k 2.114 + uu 1 k 2.114)
  simp only [Vc,Vn,Ut,mul_sub,mul_add,sum_sub_distrib,sum_add_distrib]
  --> ⊢ th c ≤ ∑ x_1 ∈ range 25, w x_1 * uu 0 x_1 ‖x - Nu 0‖ + ∑ x_1 ∈ range 25, w x_1 * uu 1 x_1 ‖x - Nu 1‖ - ∑ x_1 ∈ range 25, w x_1 * mm (uu 0 x_1 ‖x - Nu 0‖ + uu 1 x_1 ‖x - Nu 1‖) - (Z 0 / ‖x - Nu 0‖ + Z 1 / ‖x - Nu 1‖)
  linarith [tailb H h two_pos a,tailb H h one_lt_two b,(H.2.2.2.2.2.2.1 c hc).2.2]
lemma rrm : StrictMono rr := fun a b h=>by unfold rr;/-> ⊢ 2.114 * (↑a / 40000) ^ 2 < 2.114 * (↑b / 40000) ^ 2 -/ gcongr
lemma rr0 (i) : 0≤rr i := by unfold rr;positivity
lemma rrz : rr 0=0 := by simp [rr]
lemma rrn : rr 40000=2.114 := by norm_num [rr]
lemma Vin (H : Facts) {x a i} (c) (h : x∈region) (ha : a<2) (hi : i<40000) (p : rr i<‖x-Nu a‖) (q : ‖x-Nu a‖≤rr (i+1)) : WW c a i≤‖x-Nu a‖^2*(Vc x-Vn x-th c) := by
  have t := tri x ha
  --> t : 4.228 ≤ ‖x - Nu a‖ + ‖x - Nu (1 - a)‖
  have r : rr (i+1)≤2.114 := rrn ▸ rrm.monotone hi
  have hb : 1-a<2 := by omega
  have u := wle H fun k hk=>sub_le_sub (uum H ha hk (norm_nonneg _) q) (mmm (add_le_add (uum H ha hk (rr0 _) p.le) (uum H hb hk (r:=4.228-rr (i+1)) (t:=‖x-Nu (1-a)‖) (by linarith) (by linarith))))
  --> u : ∑ k ∈ range 25, w k * (uu a k (rr (i + 1)) - mm (uu a k (rr i) + uu (1 - a) k (4.228 - rr (i + 1)))) ≤ ∑ k ∈ range 25, w k * (uu a k ‖x - Nu a‖ - mm (uu a k ‖x - Nu a‖ + uu (1 - a) k ‖x - Nu (1 - a)‖))
  have v := tailb H h hb (by linarith)
  --> v : Z (1 - a) / ‖x - Nu (1 - a)‖ - de (1 - a) ≤ ∑ k ∈ range 25, w k * uu (1 - a) k ‖x - Nu (1 - a)‖
  have : Vs i a-Z a/‖x-Nu a‖≤Vc x-Vn x := by
    interval_cases a <;> simp only [Vs,ut,Vc,Vn,Ut,mul_sub,mul_add,sum_sub_distrib,sum_add_distrib,Nat.sub_zero,Nat.sub_self,add_comm (uu 1 _ _)] at u v ⊢ <;> linarith
  have z := rr0 i
  --> z : 0 ≤ rr i
  generalize ‖x-Nu a‖=r at *
  --> r : ℝ;  p : rr i < r;  q : r ≤ rr (i + 1);  t : 4.228 ≤ r + ‖x - Nu (1 - a)‖
  --> u : … ≤ ∑ k ∈ range 25, w k * (uu a k r - mm (uu a k r + uu (1 - a) k ‖x - Nu (1 - a)‖))
  --> this : Vs i a - Z a / r ≤ Vc x - Vn x  ⊢ WW c a i ≤ r ^ 2 * (Vc x - Vn x - th c)
  have r0 := z.trans_lt p
  --> r0 : 0 < r
  have m : WW c a i≤r^2*(Vs i a-th c)-Z a*r := by
    refine sub_le_sub ?_ (mul_le_mul_of_nonneg_left q (Z0 a))
    --> ⊢ min (rr i ^ 2 * (Vs i a - th c)) (rr (i + 1) ^ 2 * (Vs i a - th c)) ≤ r ^ 2 * (Vs i a - th c)
    rcases le_total 0 (Vs i a-th c) with h|h
    --> h : 0 ≤ Vs i a - th c
    · exact min_le_of_left_le (by gcongr)
    --> h : Vs i a - th c ≤ 0
    · exact min_le_of_right_le (mul_le_mul_of_nonpos_right (by gcongr) h)
  have e : r^2*(Z a/r)=Z a*r := by field_simp
  linarith [mul_le_mul_of_nonneg_left this (sq_nonneg r)]
lemma gau {t : ℝ} (ht : 0<t) : ∃ (G : ℝ → Space → Lp ℝ 2 (volume : Measure Space)) (C : ℝ),0≤C ∧ ∀ a b x y,0<a → 0<b → kk t (a+b) ‖x-y‖=C*⟪G a x,G b y⟫ := by
  let g (a : ℝ) (x z : Space) := Real.exp (-‖z-x‖^2/a)/√a^3
  have I (a b x y) (ha : 0<a) (hb : 0<b) : kk t (a+b) ‖x-y‖=√(2*t/Real.pi)^3*∫ z,g a x z*g b y z := by
    have this (z) : g a x z*g b y z=Real.exp (-‖x-y‖^2/(a+b))*Real.exp (-((a+b)/(a*b))*‖z-(a+b)⁻¹•(b•x+a•y)‖^2)/(√a^3*√b^3) := by
      simp only [g,div_mul_div_comm,←Real.exp_add];congr 2
      --> ⊢ -‖z - x‖ ^ 2 / a + -‖z - y‖ ^ 2 / b = -‖x - y‖ ^ 2 / (a + b) + -((a + b) / (a * b)) * …
      simp [nsq];field_simp;ring
    simp only [this,integral_div,integral_const_mul]
    --> ⊢ kk t (a + b) ‖x - y‖ = √(2 * t / Real.pi) ^ 3 * ((Real.exp (-‖x - y‖ ^ 2 / (a + b)) * ∫ (a_1 : Space), Real.exp (-((a + b) / (a * b)) * ‖a_1 - (a + b)⁻¹ • (b • x + a • y)‖ ^ 2)) / (√a ^ 3 * √b ^ 3))
    rw [integral_sub_right_eq_self (fun z : Space=>Real.exp (-((a+b)/(a*b))*‖z‖^2)),GaussianFourier.integral_rexp_neg_mul_sq_norm (by positivity),Real.rpow_div_two_eq_sqrt _ (by positivity),Real.rpow_natCast,finrank_euclideanSpace_fin,kk,exe]
    --> ⊢ √(2 * t / (a + b)) ^ 3 * Real.exp (-‖x - y‖ ^ 2 / (a + b)) = √(2 * t / Real.pi) ^ 3 * (Real.exp (-‖x - y‖ ^ 2 / (a + b)) * √(Real.pi / ((a + b) / (a * b))) ^ 3 / (√a ^ 3 * √b ^ 3))
    simp (disch:=positivity) only [Real.sqrt_div,Real.sqrt_mul];/-> ⊢ (√2 * √t / √(a + b)) ^ 3 * Real.exp (-‖x - y‖ ^ 2 / (a + b)) = (√2 * √t / √Real.pi) ^ 3 * (Real.exp (-‖x - y‖ ^ 2 / (a + b)) * (√Real.pi / (√(a + b) / (√a * √b))) ^ 3 / (√a ^ 3 * √b ^ 3)) -/ field_simp
  have m (a x) (h : 0<a) : MemLp (g a x) 2 := (memLp_two_iff_integrable_sq (by unfold g;fun_prop)).2 (.of_integral_ne_zero fun z=>by
    --> a : ℝ;  x : Space;  h : 0 < a;  z : ∫ (a_1 : Space), g a x a_1 ^ 2 = 0  ⊢ False
    have := I a a x x h h
    --> this : kk t (a + a) ‖x - x‖ = √(2 * t / Real.pi) ^ 3 * ∫ (z : Space), g a x z * g a x z
    simp only [←sq,z,mul_zero,kk,exe] at this
    --> this : √(2 * t / (a + a)) ^ 3 * Real.exp (-‖x - x‖ ^ 2 / (a + a)) = 0
    exact absurd this (by positivity))
  refine ⟨fun a x=>if h : 0<a then (m a x h).toLp _ else 0,√(2*t/Real.pi)^3,by positivity,fun a b x y ha hb=>?_⟩
  --> a b : ℝ;  x y : Space;  ha : 0 < a;  hb : 0 < b
  --> ⊢ kk t (a + b) ‖x - y‖ = √(2 * t / Real.pi) ^ 3 * ⟪(fun a x => if h : 0 < a then MemLp.toLp (g a x) ⋯ else 0) a x, (fun a x => if h : 0 < a then MemLp.toLp (g a x) ⋯ else 0) b y⟫
  simp only [dif_pos ha,dif_pos hb];rw [I a b x y ha hb,L2.inner_def];congr 1;apply integral_congr_ae
  --> ⊢ (fun a_1 => g a x a_1 * g b y a_1) =ᵐ[volume] fun a_1 => ⟪↑↑(MemLp.toLp (g a x) ⋯) a_1, ↑↑(MemLp.toLp (g b y) ⋯) a_1⟫
  filter_upwards [(m a x ha).coeFn_toLp,(m b y hb).coeFn_toLp] with z a b
  --> ha : 0 < a✝;  hb : 0 < b✝;  z : Space;  a : ↑↑(MemLp.toLp (g a✝ x) ⋯) z = g a✝ x z
  --> b : ↑↑(MemLp.toLp (g b✝ y) ⋯) z = g b✝ y z
  --> ⊢ g a✝ x z * g b✝ y z = ⟪↑↑(MemLp.toLp (g a✝ x) ⋯) z, ↑↑(MemLp.toLp (g b✝ y) ⋯) z⟫
  simp [a,b,mul_comm]
lemma symsum {n} (f : Fin n → Fin n → ℝ) (h : ∀ i j,f i j=f j i) : ∑ i,∑ j,f i j=2*∑ i,∑ j∈Iio i,f i j+∑ i,f i i := …  -- left out, as it's much like another proof
lemma ons (H : Facts) {n} (x : Fin n → Space) (h : ∀ i,x i∈region) (inj : ∀ i j,i≠j → x i≠x j) : ∑ i,Vc (x i)-(∑ k∈range 25,w k*DD k)/2≤∑ i,∑ j∈Iio i,1/‖x i-x j‖ := by
  have A (k) (hk : k∈range 25) : ∑ i,(Ut k (x i)-mm (Ut k (x i)))-DD k/2≤∑ i,∑ j∈Iio i,Real.exp (-‖x i-x j‖^2/(2*s k)) := by
    obtain ⟨_,s0,b⟩ := H.2.1 k (mem_range.1 hk)
    --> left✝ : 0 ≤ w k;  s0 : 0 < s k;  b : ∀ j < 20, 0 < be k j ∧ ∀ a < 2, 0 ≤ cf a k j
    have b0 (j) (h : j∈range 20) := (b j (mem_range.1 h)).1
    --> b0 : ∀ j ∈ range 20, 0 < be k j
    obtain ⟨G,C,c0,g⟩ := gau s0
    --> G : ℝ → Space → ↥(Lp ℝ 2 volume);  C : ℝ;  c0 : 0 ≤ C
    --> g : ∀ (a b : ℝ) (x y : Space), 0 < a → 0 < b → kk (s k) (a + b) ‖x - y‖ = C * ⟪G a x, G b y⟫
    let B := C•innerₗ (Lp ℝ 2 (volume : Measure Space))
    replace g (a b x y p q) : B (G a x) (G b y)=_ := (g a b x y p q).symm
    --> g : ∀ (a b : ℝ) (x y : Space), 0 < a → 0 < b → (B (G a x)) (G b y) = kk (s k) (a + b) ‖x - y‖
    let v := ∑ a∈range 2,∑ j∈range 20,cf a k j•G (be k j) (Nu a)
    have d : B v v=DD k := by
      simp only [v,LinearMap.map_sum₂];simp only [map_sum]
      --> ⊢ ∑ x ∈ range 2, ∑ x_1 ∈ range 20, ∑ x_2 ∈ range 2, ∑ x_3 ∈ range 20, (B (cf x k x_1 • G (be k x_1) (Nu x))) (cf x_2 k x_3 • G (be k x_3) (Nu x_2)) = DD k
      refine sum_congr rfl fun a ha=>sum_congr rfl fun i hi=>sum_congr rfl fun c hc=>sum_congr rfl fun j hj=>?_
      --> a : ℕ;  ha : a ∈ range 2;  i : ℕ;  hi : i ∈ range 20;  c : ℕ;  hc : c ∈ range 2;  j : ℕ
      --> hj : j ∈ range 20
      --> ⊢ (B (cf a k i • G (be k i) (Nu a))) (cf c k j • G (be k j) (Nu c)) = cf a k i * cf c k j * kk (s k) (be k i + be k j) (if a = c then 0 else 4.228)
      simp only [map_smul,LinearMap.smul_apply,smul_eq_mul,g _ _ _ _ (b0 i hi) (b0 j hj),Nd (mem_range.1 ha) (mem_range.1 hc)];/-> ⊢ cf c k j * (cf a k i * …) = cf a k i * cf c k j * kk (s k) (be k i + be k j) (if a = c then 0 else 4.228) -/ ring
    have u (x) : B (G (s k) x) v=Ut k x := by
      rw [show Ut k x=∑ a∈range 2,uu a k ‖x-Nu a‖ by simp [Ut,sum_range_succ]]
      --> ⊢ (B (G (s k) x)) v = ∑ a ∈ range 2, uu a k ‖x - Nu a‖
      simp only [v,map_sum,uue]
      --> ⊢ ∑ x_1 ∈ range 2, ∑ x_2 ∈ range 20, (B (G (s k) x)) (cf x_1 k x_2 • G (be k x_2) (Nu x_1)) = ∑ x_1 ∈ range 2, ∑ j ∈ range 20, cf x_1 k j * kk (s k) (s k + be k j) ‖x - Nu x_1‖
      exact sum_congr rfl fun a _=>sum_congr rfl fun j hj=>by rw [map_smul,g _ _ _ _ s0 (b0 j hj)];/-> h : ∀ (i : Fin n), x✝¹ i ∈ region;  inj : ∀ (i j : Fin n), i ≠ j → x✝¹ i ≠ x✝¹ j;  a : ℕ;  x✝ : a ∈ range 2;  j : ℕ;  hj : j ∈ range 20  ⊢ cf a k j • kk (s k) (s k + be k j) ‖x - Nu a‖ = cf a k j * kk (s k) (s k + be k j) ‖x - Nu a‖ -/ rfl
    have u0 (a r) (ha : a<2) : 0≤uu a k r := by rw [uue];/-> ⊢ 0 ≤ ∑ j ∈ range 20, cf a k j * kk (s k) (s k + be k j) r -/ exact sum_nonneg fun j h=>mul_nonneg ((b j (mem_range.1 h)).2 a ha) (by rw [kk,exe];/-> j : ℕ;  h : j ∈ range 20  ⊢ 0 ≤ √(2 * s k / (s k + be k j)) ^ 3 * Real.exp (-r ^ 2 / (s k + be k j)) -/ positivity)
    let c (i) := min (Ut k (x i)) 1
    let z := ∑ i,c i•G (s k) (x i)
    have p : 2*B z v≤B z z+B v v := by
      have := mul_nonneg c0 (real_inner_self_nonneg (x:=z-v))
      --> this : 0 ≤ C * ⟪z - v, z - v⟫
      rw [real_inner_sub_sub_self] at this
      --> this : 0 ≤ C * (⟪z, z⟫ - 2 * ⟪z, v⟫ + ⟪v, v⟫)
      change 2*(C*⟪z,v⟫)≤C*⟪z,z⟫+C*⟪v,v⟫;linarith
    have e : B z z=∑ i,∑ j,c i*c j*Real.exp (-‖x i-x j‖^2/(2*s k)) := by
      simp only [z,LinearMap.map_sum₂];simp only [map_sum]
      --> ⊢ ∑ x_1, ∑ x_2, (B (c x_1 • G (s k) (x x_1))) (c x_2 • G (s k) (x x_2)) = …
      refine sum_congr rfl fun i _=>sum_congr rfl fun j _=>?_
      --> i : Fin n;  x✝¹ : i ∈ univ;  j : Fin n;  x✝ : j ∈ univ
      --> ⊢ (B (c i • G (s k) (x i))) (c j • G (s k) (x j)) = c i * c j * Real.exp (-‖x i - x j‖ ^ 2 / (2 * s k))
      simp [g _ _ _ _ s0 s0,kk,exe,←two_mul,s0.ne'];/-> ⊢ c j * (c i * Real.exp (-‖x i - x j‖ ^ 2 / (2 * s k))) = c i * c j * Real.exp (-‖x i - x j‖ ^ 2 / (2 * s k)) -/ ring
    rw [e,d,symsum _ fun i j=>by rw [norm_sub_rev,mul_comm (c i)]] at p
    --> p : 2 * (B z) v ≤ 2 * ∑ i, ∑ j < i, c i * c j * Real.exp (-‖x i - x j‖ ^ 2 / (2 * s k)) + ∑ i, c i * c i * Real.exp (-‖x i - x i‖ ^ 2 / (2 * s k)) + DD k
    have q : ∑ i,∑ j∈Iio i,c i*c j*Real.exp (-‖x i-x j‖^2/(2*s k))≤∑ i,∑ j∈Iio i,Real.exp (-‖x i-x j‖^2/(2*s k)) := sum_le_sum fun i _=>sum_le_sum fun j _=>mul_le_of_le_one_left (by positivity) (mul_le_one₀ (min_le_right _ _) (le_min (add_nonneg (u0 _ _ two_pos) (u0 _ _ one_lt_two)) zero_le_one) (min_le_right _ _))
    have f (i) : Ut k (x i)-mm (Ut k (x i))=c i*Ut k (x i)-c i*c i/2 := by simp only [mm,c,min_def];/-> ⊢ Ut k (x i) - ((if Ut k (x i) ≤ 1 then Ut k (x i) else 1) - (if Ut k (x i) ≤ 1 then Ut k (x i) else 1) ^ 2 / 2) = (if Ut k (x i) ≤ 1 then Ut k (x i) else 1) * Ut k (x i) - ((if Ut k (x i) ≤ 1 then Ut k (x i) else 1) * if Ut k (x i) ≤ 1 then Ut k (x i) else 1) / 2 -/ split_ifs <;> ring
    simp [z,u] at p
    --> p : 2 * ∑ x_1, c x_1 * Ut k (x x_1) ≤ … + ∑ x, c x * c x + DD k
    simp only [f];rw [sum_sub_distrib,←sum_div];/-> ⊢ ∑ x_1, c x_1 * Ut k (x x_1) - (∑ i, c i * c i) / 2 - DD k / 2 ≤ … -/ linarith
  refine le_trans (le_of_eq ?_) ((wle H A).trans ?_)
  --> ⊢ … = ∑ k ∈ range 25, w k * (∑ i, (Ut k (x i) - mm (Ut k (x i))) - DD k / 2)
  · simp only [Vc];rw [sum_comm,sum_div,←sum_sub_distrib];/-> ⊢ ∑ x_1 ∈ range 25, (∑ x_2, w x_1 * (Ut x_1 (x x_2) - mm (Ut x_1 (x x_2))) - w x_1 * DD x_1 / 2) = … -/ exact sum_congr rfl fun k _=>by rw [←mul_sum];/-> k : ℕ;  x✝ : k ∈ range 25  ⊢ w k * ∑ i, (Ut k (x i) - mm (Ut k (x i))) - w k * DD k / 2 = … -/ ring
  --> ⊢ ∑ k ∈ range 25, w k * ∑ i, ∑ j < i, Real.exp (-‖x i - x j‖ ^ 2 / (2 * s k)) ≤ ∑ i, ∑ j < i, 1 / ‖x i - x j‖
  simp only [mul_sum];rw [sum_comm];refine sum_le_sum fun i _=>?_
  --> i : Fin n;  x✝ : i ∈ univ
  --> ⊢ ∑ x_1 ∈ range 25, ∑ i_1 < i, w x_1 * Real.exp (-‖x i - x i_1‖ ^ 2 / (2 * s x_1)) ≤ ∑ j < i, 1 / ‖x i - x j‖
  rw [sum_comm];refine sum_le_sum fun j hj=>?_
  --> j : Fin n;  hj : j ∈ Iio i
  --> ⊢ ∑ x_1 ∈ range 25, w x_1 * Real.exp (-‖x i - x j‖ ^ 2 / (2 * s x_1)) ≤ 1 / ‖x i - x j‖
  have r0 := norm_sub_pos_iff.2 (inj i j (mem_Iio.1 hj).ne')
  --> r0 : 0 < ‖x i - x j‖
  have : ‖x i-x j‖≤15 := dle (a:=6) (b:=9) (c:=10) (by
    --> ⊢ |(x i).ofLp 0 - (x j).ofLp 0| ≤ 6 ∧ |(x i).ofLp 1 - (x j).ofLp 1| ≤ 9 ∧ |(x i).ofLp 2 - (x j).ofLp 2| ≤ 10
    have a := h i;have b := h j
    --> a : x i ∈ region;  b : x j ∈ region
    simp only [region,Set.mem_setOf_eq,abs_lt,abs_le] at a b ⊢;grind only) (by norm_num)
  obtain ⟨m,hm,a,b⟩ := cell gg _ _ (by simp [gg,exe]) (this.trans_lt H.1)
  --> m : ℕ;  hm : m < 183000;  a : gg m ≤ ‖x i - x j‖;  b : ‖x i - x j‖ ≤ gg (m + 1)
  have g0 : 0≤gg m := by rw [gg,exe];/-> ⊢ 0 ≤ (Real.exp (↑m / 25000) - 1) / 100 -/ exact div_nonneg (sub_nonneg.2 (Real.one_le_exp (by positivity))) (by norm_num)
  rw [le_div_iff₀' r0]
  --> ⊢ ‖x i - x j‖ * ∑ x_1 ∈ range 25, w x_1 * Real.exp (-‖x i - x j‖ ^ 2 / (2 * s x_1)) ≤ 1
  refine le_trans (mul_le_mul b (wle H fun k hk=>?_) (sum_nonneg fun k hk=>mul_nonneg (H.2.1 k (mem_range.1 hk)).1 (by positivity)) (r0.le.trans b)) (H.2.2.1 m hm)
  --> k : ℕ;  hk : k ∈ range 25  ⊢ Real.exp (-‖x i - x j‖ ^ 2 / (2 * s k)) ≤ ex (-gg m ^ 2 / (2 * s k))
  have := (H.2.1 k (mem_range.1 hk)).2.1
  --> this : 0 < s k
  rw [exe];/-> ⊢ Real.exp (-‖x i - x j‖ ^ 2 / (2 * s k)) ≤ Real.exp (-gg m ^ 2 / (2 * s k)) -/ gcongr
lemma ii {f : ℝ → ℝ} {a b : ℝ} (h : Continuous f := by fun_prop) : IntervalIntegrable f volume a b := h.intervalIntegrable _ _
lemma radial (H : Facts) {c a l} (hc : c<nc+1) (ha : a<2) (hl : l<4) (A B D : ℝ → ℝ) (d : ∀ r,HasDerivAt A (2*B r) r) (cD : Continuous D) (po : ∀ r y,0≤r^2*D r-2*r*y*B r+y^2*A r) (z : ∀ i<40001,nd c a l i≠0 → A (rr i)=0) : 0≤∑ i∈range 40000,∫ r in rr i..rr (i+1),((1-ep c)/2*(r^2*D r+la l*A r)+WW c a i*A r) := by
  have cA : Continuous A := continuous_iff_continuousAt.2 fun r=>(d r).continuousAt
  have A0 (r) : 0≤A r := by
    by_contra! h
    --> h : A r < 0  ⊢ False
    have a := po r (√((|r^2*D r|+1)/ -A r));have b := po r (-√((|r^2*D r|+1)/ -A r))
    --> ha : a✝ < 2;  z : ∀ i < 40001, nd c a✝ l i ≠ 0 → A (rr i) = 0
    --> a : 0 ≤ r ^ 2 * D r - 2 * r * √((|r ^ 2 * D r| + 1) / -A r) * B r + √((|r ^ 2 * D r| + 1) / -A r) ^ 2 * A r
    --> b : 0 ≤ r ^ 2 * D r - 2 * r * -√((|r ^ 2 * D r| + 1) / -A r) * B r + (-√((|r ^ 2 * D r| + 1) / -A r)) ^ 2 * A r
    have e : √((|r^2*D r|+1)/ -A r)^2* -A r=|r^2*D r|+1 := by rw [Real.sq_sqrt (div_nonneg (by positivity) (by linarith)),div_mul_cancel₀ _ (by linarith)]
    linarith [le_abs_self (r^2*D r)]
  have k0 : 0≤(1-ep c)/2 := by linarith [(H.2.2.2.2.2.2.1 c hc).2.1]
  have F := H.2.2.2.2.1 c hc a ha l hl
  --> F : ∀ i < 40000, (1 - ep c) / 2 * (ric (rr i) (rr (i + 1)) (if nd c a l i = 0 then yy c a l i else ↑i / 8) (yy c a l (i + 1)) - ↑l * (↑l + 1)) ≤ WW c a i
  generalize (1-ep c)/2=k at *
  --> k : ℝ;  k0 : 0 ≤ k;  F : ∀ i < 40000, k * … ≤ WW c a i
  --> ⊢ 0 ≤ ∑ i ∈ range 40000, ∫ (r : ℝ) in rr i..rr (i + 1), k * (r ^ 2 * D r + la l * A r) + WW c a i * A r
  let G (i) := k*rr i*yy c a l i*A (rr i)
  refine le_trans (b:=∑ i∈range 40000,(G (i+1)-G i)) ?_ (sum_le_sum fun i hi=>?_)
  --> ⊢ 0 ≤ ∑ i ∈ range 40000, (G (i + 1) - G i)
  · rw [sum_range_sub];simp only [G,rrz,mul_zero,zero_mul,sub_zero]
    --> ⊢ 0 ≤ k * rr 40000 * yy c a l 40000 * A (rr 40000)
    rcases (H.2.2.2.2.2.1 c hc a ha).2 l hl with h|h
    --> h : nd c a l 40000 ≠ 0
    · rw [z _ (by norm_num) h,mul_zero]
    --> h : 0 ≤ yy c a l 40000
    exact mul_nonneg (mul_nonneg (mul_nonneg k0 (rr0 _)) h) (A0 _)
  --> i : ℕ;  hi : i ∈ range 40000
  --> ⊢ G (i + 1) - G i ≤ ∫ (r : ℝ) in rr i..rr (i + 1), k * (r ^ 2 * D r + la l * A r) + WW c a i * A r
  rw [mem_range] at hi
  --> hi : i < 40000
  have f := F i hi
  --> f : k * (ric (rr i) (rr (i + 1)) (if nd c a l i = 0 then yy c a l i else ↑i / 8) (yy c a l (i + 1)) - ↑l * (↑l + 1)) ≤ WW c a i
  have e : G i=k*rr i*(if nd c a l i=0 then yy c a l i else i/8)*A (rr i) := by
    split_ifs with h
    --> h : nd c a l i = 0  ⊢ G i = k * rr i * yy c a l i * A (rr i)
    · rfl
    --> h : ¬nd c a l i = 0  ⊢ G i = k * rr i * (↑i / 8) * A (rr i)
    simp [G,z i (by omega) h]
  rw [e];unfold G
  --> ⊢ k * rr (i + 1) * yy c a l (i + 1) * A (rr (i + 1)) - (k * rr i * if nd c a l i = 0 then yy c a l i else ↑i / 8) * A (rr i) ≤ …
  have lt := rrm (lt_add_one i)
  --> lt : rr i < rr (i + 1)
  generalize (if nd c a l i=0 then yy c a l i else i/8)=y,yy c a l (i+1)=v,rr i=p,rr (i+1)=q at f lt ⊢
  --> y v p q : ℝ;  f : k * (ric p q y v - ↑l * (↑l + 1)) ≤ WW c a i;  lt : p < q
  --> ⊢ k * q * v * A q - k * p * y * A p ≤ ∫ (r : ℝ) in p..q, k * (r ^ 2 * D r + la l * A r) + WW c a i * A r
  unfold ric at f
  --> f : k * (max (y + y ^ 2 + p * ((v - y) / (q - p))) (v + v ^ 2 + q * ((v - y) / (q - p))) - ↑l * (↑l + 1)) ≤ WW c a i
  have ev : v=y+(v-y)/(q-p)*(q-p) := by rw [div_mul_cancel₀ _ (by linarith)];/-> ⊢ v = y + (v - y) -/ ring
  generalize (v-y)/(q-p)=s at f ev
  --> s : ℝ;  f : k * (max (y + y ^ 2 + p * s) (v + v ^ 2 + q * s) - ↑l * (↑l + 1)) ≤ WW c a i
  --> ev : v = y + s * (q - p)
  have dg (r) := (((hasDerivAt_id' r).const_mul k).fun_mul ((((hasDerivAt_id' r).sub_const p).const_mul s).const_add y)).fun_mul (d r)
  --> dg : ∀ (r : ℝ), HasDerivAt (fun i => k * i * (y + s * (i - p)) * A i) ((k * 1 * (y + s * (r - p)) + k * r * (s * 1)) * A r + k * r * (y + s * (r - p)) * (2 * B r)) r
  refine le_trans (by simp [ev]) (intervalIntegral.sub_le_integral_of_hasDeriv_right_of_le lt.le (fun r _=>(dg r).continuousAt.continuousWithinAt) (fun r _=>(dg r).hasDerivWithinAt) (Continuous.integrableOn_Icc (by fun_prop)) fun r hr=>?_)
  --> r : ℝ;  hr : r ∈ Set.Ioo p q
  --> ⊢ (k * 1 * (y + s * (r - p)) + k * r * (s * 1)) * A r + k * r * (y + s * (r - p)) * (2 * B r) ≤ …
  have m1 := le_max_left (y+y^2+p*s) (v+v^2+q*s)
  --> m1 : y + y ^ 2 + p * s ≤ max (y + y ^ 2 + p * s) (v + v ^ 2 + q * s)
  have m2 := le_max_right (y+y^2+p*s) (v+v^2+q*s)
  --> m2 : v + v ^ 2 + q * s ≤ max (y + y ^ 2 + p * s) (v + v ^ 2 + q * s)
  generalize max (y+y^2+p*s) (v+v^2+q*s)=M at *
  --> M : ℝ;  f : k * (M - ↑l * (↑l + 1)) ≤ WW c a i;  m1 : y + y ^ 2 + p * s ≤ M
  --> m2 : v + v ^ 2 + q * s ≤ M
  have : y+s*(r-p)+(y+s*(r-p))^2+r*s≤M := by
    subst ev
    --> m2 : y + s * (q - p) + (y + s * (q - p)) ^ 2 + q * s ≤ M
    have a := sub_nonneg.2 hr.1.le;have b := sub_nonneg.2 hr.2.le
    --> ha : a✝ < 2;  z : ∀ i < 40001, nd c a✝ l i ≠ 0 → A (rr i) = 0
    --> F : ∀ i < 40000, k * (ric (rr i) (rr (i + 1)) (if nd c a✝ l i = 0 then yy c a✝ l i else ↑i / 8) (yy c a✝ l (i + 1)) - ↑l * (↑l + 1)) ≤ WW c a✝ i
    --> e : G i = (k * rr i * if nd c a✝ l i = 0 then yy c a✝ l i else ↑i / 8) * A (rr i)
    --> f : k * (M - ↑l * (↑l + 1)) ≤ WW c a✝ i;  a : 0 ≤ r - p;  b : 0 ≤ q - r
    apply le_of_mul_le_mul_left _ (sub_pos.2 lt)
    --> ⊢ (q - p) * (y + s * (r - p) + (y + s * (r - p)) ^ 2 + r * s) ≤ (q - p) * M
    linarith [mul_le_mul_of_nonneg_left m1 b,mul_le_mul_of_nonneg_left m2 a,mul_nonneg (mul_nonneg (mul_nonneg a b) (sub_pos.2 lt).le) (sq_nonneg s)]
  unfold la
  --> ⊢ … ≤ k * (r ^ 2 * D r + ↑l * (↑l + 1) * A r) + WW c a i * A r
  linarith [mul_le_mul_of_nonneg_left this (mul_nonneg k0 (A0 r)),mul_le_mul_of_nonneg_left f (A0 r),mul_nonneg k0 (po r (y+s*(r-p)))]
lemma polarb {f : Space → ℝ} {R : ℝ} (h0 : 0≤R) (h : IntegrableOn f (Metric.ball 0 R)) : ∫ x in Metric.ball 0 R,f x=cP*∫ r in Set.Ioo 0 R,r^2*∫ x,f (r•x) ∂sg := by
  rw [←integral_indicator measurableSet_ball,polar (h.integrable_indicator measurableSet_ball),←Set.Ioi_inter_Iio,←setIntegral_indicator measurableSet_Iio];congr 1
  --> ⊢ ∫ (r : ℝ) in Set.Ioi 0, r ^ 2 * ∫ (x : Space), (Metric.ball 0 R).indicator f (r • x) ∂sg = ∫ (x : ℝ) in Set.Ioi 0, (Set.Iio R).indicator (fun r => …) x
  refine setIntegral_congr_fun measurableSet_Ioi fun r (hr : 0<r)=>?_
  --> r : ℝ;  hr : 0 < r  ⊢ … = (Set.Iio R).indicator … r
  rw [sgc (g:=fun x=>if r<R then f (r•x) else 0) fun x hx=>by simp [Set.indicator,norm_smul,hx,abs_of_pos hr]]
  --> ⊢ r ^ 2 * ∫ (x : Space), if r < R then f (r • x) else 0 ∂sg = …
  by_cases h : r<R <;> simp [h]
lemma ioo {f : ℝ → ℝ} {a b} (h : a≤b) : ∫ r in Set.Ioo a b,f r=∫ r in a..b,f r := by rw [intervalIntegral.integral_of_le h,integral_Ioc_eq_integral_Ioo]
def gr (f : Space → ℝ) (x) := ∑ k,fderiv ℝ f x (e3 k)^2
lemma gre (f y x) : ‖x‖^2*gr f y=fderiv ℝ f y x^2+∑ k,fderiv ℝ f y (Jv k x)^2 := by
  have : x=∑ k,x k•e3 k := by ext i;/-> i : Fin 3  ⊢ x.ofLp i = (∑ k, x.ofLp k • e3 k).ofLp i -/ fin_cases i <;> simp [Fin.sum_univ_three]
  rw [congrArg (fderiv ℝ f y) this]
  --> ⊢ ‖x‖ ^ 2 * gr f y = (fderiv ℝ f y) (∑ k, x.ofLp k • e3 k) ^ 2 + ∑ k, (fderiv ℝ f y) (Jv k x) ^ 2
  simp [gr,nsq,Jv,Fin.sum_univ_three];ring
lemma cloc (a : Space) : LocallyIntegrable fun x : Space=>‖x-a‖⁻¹ := by
  have : LocallyIntegrable fun x : Space=>‖x‖⁻¹ := locallyIntegrable_of_norm_le_rpow (C:=1) (α:=1) (by simp) (by simp) (by simp [Real.rpow_neg_one]) (Measurable.aestronglyMeasurable (by fun_prop))
  rw [←(measurePreserving_sub_right volume a).map_eq] at this
  exact (locallyIntegrable_map_homeomorph (Homeomorph.subRight a)).1 this
lemma Vnl : LocallyIntegrable Vn := ((cloc _).smul (Z 0)).add ((cloc _).smul (Z 1))
def sph (a : ℕ) (r : ℝ) : Module.End ℝ C(Space,ℝ) := ⟨⟨fun f=>⟨fun x=>f (r•x+Nu a),by fun_prop⟩,fun _ _=>rfl⟩,fun _ _=>rfl⟩
def den (c : ℕ) (f : Space → ℝ) (x) := (1-ep c)/2*gr f x+(Vc x-Vn x-th c)*f x^2
lemma denl (c) {f} (h : ContDiff ℝ 1 f) {K} (k : IsCompact K) : IntegrableOn (den c f) K := by
  have := h.continuous_fderiv one_ne_zero
  --> this : Continuous (fderiv ℝ f)
  exact (ContinuousOn.integrableOn_compact k (Continuous.continuousOn (by unfold gr;fun_prop))).add ((((Vcc.locallyIntegrable.sub Vnl).sub (locallyIntegrable_const _)).integrableOn_isCompact k).mul_continuousOn (h.continuous.pow 2).continuousOn k)
lemma atom (H : Facts) {c a} (hc : c<nc+1) (ha : a<2) (f : C(Space,ℝ)) (h : ContDiff ℝ 1 f) (su : ∀ x,f x≠0 → x∈region) (z : ∀ m,∀ i<40001,nd c a (ll m) i≠0 → ⟪TP (Y m),TL sg (sph a (rr i) f)⟫=0) : 0≤∫ x in Metric.ball (Nu a) 2.114,den c f x := by
  have c' := h.continuous_fderiv one_ne_zero
  --> c' : Continuous (fderiv ℝ ⇑f)
  have cg : Continuous (gr f) := by unfold gr;/-> ⊢ Continuous fun x => ∑ k, (fderiv ℝ (⇑f) x) (e3 k) ^ 2 -/ fun_prop
  let F (r) := TL sg (sph a r f)
  let G (r : ℝ) := TL sg ⟨fun x=>fderiv ℝ f (r•x+Nu a) x,by fun_prop⟩
  have d (r : ℝ) (x : Space) : HasDerivAt (fun r : ℝ=>f (r•x+Nu a)) (fderiv ℝ f (r•x+Nu a) x) r := (h.differentiable one_ne_zero _).hasFDerivAt.comp_hasDerivAt r (by simpa using ((hasDerivAt_id' r).smul_const x))
  let A (r) := ⟪F r,F r⟫;let D (r) := ⟪G r,G r⟫;let u (m r) := ⟪TP (Y m),F r⟫;let v (m r) := ⟪TP (Y m),G r⟫
  have dA (r) : HasDerivAt A (2*⟪G r,F r⟫) r := by
    simp only [A,F,G,TLi,←integral_const_mul]
    --> ⊢ HasDerivAt (fun r => ∫ (x : Space), ((sph a r) f) x * ((sph a r) f) x ∂sg) (∫ (a_1 : Space), 2 * ({ toFun := fun x => (fderiv ℝ (⇑f) (r • x + Nu a)) x, continuous_toFun := ⋯ } a_1 * ((sph a r) f) a_1) ∂sg) r
    refine dpar (g:=fun r x=>2*(fderiv ℝ f (r•x+Nu a) x*f (r•x+Nu a))) (by intro;fun_prop) (by fun_prop) (fun r x=>((d r x).fun_mul (d r x)).congr_deriv (by ring)) r
  have du (m r) : HasDerivAt (u m) (v m r) r := by
    simp only [u,v,F,G,TPa,TLi]
    --> ⊢ HasDerivAt (fun r => ∫ (x : Space), (ev (Y m)) x * ((sph a r) f) x ∂sg) (∫ (x : Space), (ev (Y m)) x * { toFun := fun x => (fderiv ℝ (⇑f) (r • x + Nu a)) x, continuous_toFun := ⋯ } x ∂sg) r
    exact dpar (by intro;fun_prop) (by fun_prop) (fun r x=>(d r x).const_mul (ev (Y m) x)) r
  have d2 (m r) : HasDerivAt (u m ·^2) (2*(u m r*v m r)) r := ((du m r).fun_pow 2).congr_deriv (by simp;/-> m : Fin 9;  r : ℝ  ⊢ 2 * u m r * v m r = 2 * (u m r * v m r) -/ ring)
  have cA : Continuous A := continuous_iff_continuousAt.2 fun r=>(dA r).continuousAt
  have cu (m) : Continuous (u m) := continuous_iff_continuousAt.2 fun r=>(du m r).continuousAt
  have cD : Continuous D := by simp only [D,G,TLi];/-> ⊢ Continuous fun r => ∫ (x : Space), { toFun := fun x => (fderiv ℝ (⇑f) (r • x + Nu a)) x, continuous_toFun := ⋯ } x * { toFun := fun x => (fderiv ℝ (⇑f) (r • x + Nu a)) x, continuous_toFun := ⋯ } x ∂sg -/ exact cpar (by dsimp;/-> ⊢ Continuous fun p => (fderiv ℝ (⇑f) (p.1 • p.2 + Nu a)) p.2 * (fderiv ℝ (⇑f) (p.1 • p.2 + Nu a)) p.2 -/ fun_prop)
  have cv (m) : Continuous (v m) := by simp only [v,G,TPa,TLi];/-> ⊢ Continuous fun r => ∫ (x : Space), (ev (Y m)) x * { toFun := fun x => (fderiv ℝ (⇑f) (r • x + Nu a)) x, continuous_toFun := ⋯ } x ∂sg -/ exact cpar (by dsimp;/-> ⊢ Continuous fun p => (ev (Y m)) p.2 * (fderiv ℝ (⇑f) (p.1 • p.2 + Nu a)) p.2 -/ fun_prop)
  have r1 (m) := radial H hc ha (Nat.lt_succ_of_lt (ll3 m)) _ _ (v m ·^2) (d2 m) (by fun_prop) (fun r y=>by linarith [sq_nonneg (r*v m r-y*u m r)]) fun i a b=>sq_eq_zero_iff.2 (z m i a b)
  --> r1 : ∀ (m : Fin 9), 0 ≤ ∑ i ∈ range 40000, ∫ (r : ℝ) in rr i..rr (i + 1), (1 - ep c) / 2 * (r ^ 2 * v m r ^ 2 + la (ll m) * u m r ^ 2) + WW c a i * u m r ^ 2
  have r2 := radial H hc ha (l:=3) (by norm_num) (fun r=>A r-∑ m,u m r^2) (fun r=>⟪G r,F r⟫-∑ m,u m r*v m r) (fun r=>D r-∑ m,v m r^2) (fun r=>by rw [mul_sub,mul_sum];exact (dA r).sub (HasDerivAt.fun_sum fun m _=>d2 m r)) (by fun_prop) (fun r y=>by
    --> r y : ℝ
    --> ⊢ 0 ≤ r ^ 2 * (D r - ∑ m, v m r ^ 2) - 2 * r * y * (⟪G r, F r⟫ - ∑ m, u m r * v m r) + y ^ 2 * (A r - ∑ m, u m r ^ 2)
    have := bes Yo (r•G r-y•F r)
    --> this : ∑ j, ⟪TP (Y j), r • G r - y • F r⟫ ^ 2 ≤ ⟪r • G r - y • F r, r • G r - y • F r⟫
    rw [real_inner_sub_sub_self] at this
    --> this : ∑ j, ⟪TP (Y j), r • G r - y • F r⟫ ^ 2 ≤ ⟪r • G r, r • G r⟫ - 2 * ⟪r • G r, y • F r⟫ + ⟪y • F r, y • F r⟫
    simp only [inner_sub_right,real_inner_smul_left,real_inner_smul_right,Fin.sum_univ_succ,Fin.sum_univ_zero,A,D,u,v] at this ⊢
    linarith) fun i a b=>absurd ((H.2.2.2.2.2.1 c hc _ ha).1 i a) b
  --> r2 : 0 ≤ ∑ i ∈ range 40000, ∫ (r : ℝ) in rr i..rr (i + 1), (1 - ep c) / 2 * (r ^ 2 * (D r - ∑ m, v m r ^ 2) + la 3 * (A r - ∑ m, u m r ^ 2)) + WW c a i * (A r - ∑ m, u m r ^ 2)
  have r3 := add_nonneg (sum_nonneg (s:=univ) fun m _=>r1 m) r2
  --> r3 : 0 ≤ (∑ i, ∑ i_1 ∈ range 40000, ∫ (r : ℝ) in rr i_1..rr (i_1 + 1), (1 - ep c) / 2 * (r ^ 2 * v i r ^ 2 + la (ll i) * u i r ^ 2) + WW c a i_1 * u i r ^ 2) + ∑ i ∈ range 40000, ∫ (r : ℝ) in rr i..rr (i + 1), (1 - ep c) / 2 * (r ^ 2 * (D r - ∑ m, v m r ^ 2) + la 3 * (A r - ∑ m, u m r ^ 2)) + WW c a i * (A r - ∑ m, u m r ^ 2)
  rw [sum_comm,←sum_add_distrib] at r3
  --> r3 : 0 ≤ ∑ x ∈ range 40000, ((∑ x_1, ∫ (r : ℝ) in rr x..rr (x + 1), (1 - ep c) / 2 * (r ^ 2 * v x_1 r ^ 2 + la (ll x_1) * u x_1 r ^ 2) + WW c a x * u x_1 r ^ 2) + ∫ (r : ℝ) in rr x..rr (x + 1), … + WW c a x * (A r - ∑ m, u m r ^ 2))
  have te := sum_range_sub (fun i=>∫ x in Metric.ball (Nu a) (rr i),den c f x) 40000
  --> te : ∑ i ∈ range 40000, ((∫ (x : Space) in Metric.ball (Nu a) (rr (i + 1)), den c (⇑f) x) - ∫ (x : Space) in Metric.ball (Nu a) (rr i), den c (⇑f) x) = (∫ (x : Space) in Metric.ball (Nu a) (rr 40000), den c (⇑f) x) - ∫ (x : Space) in Metric.ball (Nu a) (rr 0), den c (⇑f) x
  rw [rrn,rrz,Metric.ball_zero,setIntegral_empty,sub_zero] at te
  --> te : … = ∫ (x : Space) in Metric.ball (Nu a) 2.114, den c (⇑f) x
  refine (mul_nonneg cP0.le r3).trans ?_
  --> ⊢ cP * ∑ x ∈ range 40000, ((∑ x_1, ∫ (r : ℝ) in rr x..rr (x + 1), (1 - ep c) / 2 * (r ^ 2 * v x_1 r ^ 2 + la (ll x_1) * u x_1 r ^ 2) + WW c a x * u x_1 r ^ 2) + ∫ (r : ℝ) in rr x..rr (x + 1), (1 - ep c) / 2 * (r ^ 2 * (D r - ∑ m, v m r ^ 2) + la 3 * (A r - ∑ m, u m r ^ 2)) + WW c a x * (A r - ∑ m, u m r ^ 2)) ≤ …
  rw [←te,mul_sum];clear r1 r2 r3 te;refine sum_le_sum fun i hi=>?_
  --> i : ℕ;  hi : i ∈ range 40000
  --> ⊢ cP * ((∑ x, ∫ (r : ℝ) in rr i..rr (i + 1), (1 - ep c) / 2 * (r ^ 2 * v x r ^ 2 + la (ll x) * u x r ^ 2) + WW c a i * u x r ^ 2) + ∫ (r : ℝ) in rr i..rr (i + 1), … + WW c a i * (A r - ∑ m, u m r ^ 2)) ≤ (∫ (x : Space) in Metric.ball (Nu a) (rr (i + 1)), den c (⇑f) x) - ∫ (x : Space) in Metric.ball (Nu a) (rr i), den c (⇑f) x
  have k0 : 0≤(1-ep c)/2 := by linarith [(H.2.2.2.2.2.2.1 c hc).2.1]
  let g (x) := (1-ep c)/2*gr f x+(‖x-Nu a‖^2)⁻¹*(WW c a i*f x^2)
  have fd (r x y) : fderiv ℝ (sph a r f) x y=r*fderiv ℝ f (r•x+Nu a) y := by
      have : HasFDerivAt (sph a r f) _ x := (h.differentiable one_ne_zero _).hasFDerivAt.comp x (((hasFDerivAt_id (𝕜:=ℝ) x).const_smul r).add_const (Nu a))
      --> this : HasFDerivAt (⇑((sph a r) f)) (fderiv ℝ (⇑f) (r • x + Nu a) ∘SL (r • ContinuousLinearMap.id ℝ Space)) x
      simp [this.fderiv]
  let P (r) := (1-ep c)/2*(r^2*D r+∑ k,∫ x,fderiv ℝ (sph a r f) x (Jv k x)^2 ∂sg)+WW c a i*A r
  have pc : Continuous P := by
    have this (k) : Continuous fun r=>∫ x,fderiv ℝ (sph a r f) x (Jv k x)^2 ∂sg := by simp only [fd];/-> ⊢ Continuous fun r => ∫ (x : Space), (r * (fderiv ℝ (⇑f) (r • x + Nu a)) (Jv k x)) ^ 2 ∂sg -/ exact cpar (by fun_prop)
    exact (continuous_const.mul (((continuous_pow 2).mul cD).add (continuous_finset_sum _ fun k _=>this k))).add (continuous_const.mul cA)
  have e (r) (hr : 0<r) : P r=r^2*∫ x,g (r•x+Nu a) ∂sg := by
    simp only [P,fd,D,A,F,G,TLi,←integral_const_mul,ContinuousMap.coe_mk]
    --> ⊢ (1 - ep c) / 2 * (∫ (a_1 : Space), r ^ 2 * ((fderiv ℝ (⇑f) (r • a_1 + Nu a)) a_1 * (fderiv ℝ (⇑f) (r • a_1 + Nu a)) a_1) ∂sg + ∑ x, ∫ (x_1 : Space), (r * (fderiv ℝ (⇑f) (r • x_1 + Nu a)) (Jv x x_1)) ^ 2 ∂sg) + ∫ (a_1 : Space), WW c a i * (((sph a r) f) a_1 * ((sph a r) f) a_1) ∂sg = ∫ (a_1 : Space), r ^ 2 * g (r • a_1 + Nu a) ∂sg
    rw [←integral_finset_sum _ fun _ _=>cint,←integral_add cint cint,←integral_const_mul,←integral_add cint cint]
    --> ⊢ ∫ (a_1 : Space), (1 - ep c) / 2 * (… + ∑ i, (r * (fderiv ℝ (⇑f) (r • a_1 + Nu a)) (Jv i a_1)) ^ 2) + … ∂sg = …
    refine sgc fun x hx=>?_
    --> x : Space;  hx : ‖x‖ = 1
    --> ⊢ (1 - ep c) / 2 * (r ^ 2 * ((fderiv ℝ (⇑f) (r • x + Nu a)) x * (fderiv ℝ (⇑f) (r • x + Nu a)) x) + ∑ i, (r * (fderiv ℝ (⇑f) (r • x + Nu a)) (Jv i x)) ^ 2) + WW c a i * (((sph a r) f) x * ((sph a r) f) x) = r ^ 2 * g (r • x + Nu a)
    have := gre f (r•x+Nu a) x
    --> this : ‖x‖ ^ 2 * gr (⇑f) (r • x + Nu a) = (fderiv ℝ (⇑f) (r • x + Nu a)) x ^ 2 + ∑ k, (fderiv ℝ (⇑f) (r • x + Nu a)) (Jv k x) ^ 2
    rw [hx,one_pow,one_mul] at this
    --> this : gr (⇑f) (r • x + Nu a) = …
    simp [g,this,sph,Fin.sum_univ_three,norm_smul,hx];field_simp
  have ib (r) : IntegrableOn g (Metric.ball (Nu a) r) := by
    have : LocallyIntegrable fun x : Space=>(‖x‖^2)⁻¹ := locallyIntegrable_of_norm_le_rpow (C:=1) (α:=2) (by simp) (by norm_num) (by simp [Real.rpow_neg]) (Measurable.aestronglyMeasurable (by fun_prop))
    rw [←(measurePreserving_sub_right volume (Nu a)).map_eq] at this
    --> this : LocallyIntegrable (fun x => (‖x‖ ^ 2)⁻¹) (Measure.map (fun x => x - Nu a) volume)
    have := (locallyIntegrable_map_homeomorph (Homeomorph.subRight (Nu a))).1 this
    --> this : LocallyIntegrable ((fun x => (‖x‖ ^ 2)⁻¹) ∘ ⇑(Homeomorph.subRight (Nu a))) volume
    have k := isCompact_closedBall (Nu a) r
    --> k : IsCompact (Metric.closedBall (Nu a) r)
    exact IntegrableOn.mono_set (((cg.const_mul _).continuousOn.integrableOn_compact k).add ((this.integrableOn_isCompact k).mul_continuousOn (by fun_prop) k)) Metric.ball_subset_closedBall
  have pg (i) : ∫ x in Metric.ball (Nu a) (rr i),g x=cP*∫ r in 0..rr i,P r := by
    rw [←ioo (rr0 i),setIntegral_congr_fun measurableSet_Ioo (fun r h=>e r h.1),←polarb (f:=fun x=>g (x+Nu a)) (rr0 i) (by simpa [comp_def] using ((measurePreserving_add_right volume (Nu a)).integrableOn_comp_preimage (measurableEmbedding_addRight _)).2 (ib (rr i))),←(measurePreserving_add_right volume (Nu a)).setIntegral_preimage_emb (measurableEmbedding_addRight _) g];/-> ⊢ ∫ (x : Space) in (fun x => x + Nu a) ⁻¹' Metric.ball (Nu a) (rr i), g (x + Nu a) = ∫ (x : Space) in Metric.ball 0 (rr i), g (x + Nu a) -/ simp
  have le := (rrm (lt_add_one i)).le
  --> le : rr i ≤ rr (i + 1)
  trans (∫ x in Metric.ball (Nu a) (rr (i+1)),g x)-∫ x in Metric.ball (Nu a) (rr i),g x
  --> ⊢ … ≤ (∫ (x : Space) in Metric.ball (Nu a) (rr (i + 1)), g x) - ∫ (x : Space) in Metric.ball (Nu a) (rr i), g x
  · rw [pg,pg,←mul_sub,intervalIntegral.integral_interval_sub_left (ii pc) (ii pc),←intervalIntegral.integral_finset_sum fun _ _=>ii,←intervalIntegral.integral_add ii ii]
    --> ⊢ cP * ∫ (x : ℝ) in rr i..rr (i + 1), ∑ i_1, ((1 - ep c) / 2 * (x ^ 2 * v i_1 x ^ 2 + la (ll i_1) * u i_1 x ^ 2) + WW c a i * u i_1 x ^ 2) + ((1 - ep c) / 2 * (x ^ 2 * (D x - ∑ m, v m x ^ 2) + la 3 * (A x - ∑ m, u m x ^ 2)) + WW c a i * (A x - ∑ m, u m x ^ 2)) ≤ cP * ∫ (x : ℝ) in rr i..rr (i + 1), P x
    refine mul_le_mul_of_nonneg_left (intervalIntegral.integral_mono le ii (ii pc) fun r=>?_) cP0.le
    --> r : ℝ
    --> ⊢ ∑ i_1, ((1 - ep c) / 2 * (r ^ 2 * v i_1 r ^ 2 + la (ll i_1) * u i_1 r ^ 2) + WW c a i * u i_1 r ^ 2) + ((1 - ep c) / 2 * (r ^ 2 * (D r - ∑ m, v m r ^ 2) + la 3 * (A r - ∑ m, u m r ^ 2)) + WW c a i * (A r - ∑ m, u m r ^ 2)) ≤ P r
    have ga := gap (sph a r f) (h.comp (f:=fun x=>r•x+Nu a) (by fun_prop))
    --> ga : ∑ m, la (ll m) * ⟪TP (Y m), (TL sg) ((sph a r) f)⟫ ^ 2 + 12 * (⟪(TL sg) ((sph a r) f), (TL sg) ((sph a r) f)⟫ - ∑ m, ⟪TP (Y m), (TL sg) ((sph a r) f)⟫ ^ 2) ≤ ∑ k, ∫ (x : Space), (fderiv ℝ (⇑((sph a r) f)) x) (Jv k x) ^ 2 ∂sg
    have := mul_le_mul_of_nonneg_left ga k0
    --> this : (1 - ep c) / 2 * (∑ m, la (ll m) * ⟪TP (Y m), (TL sg) ((sph a r) f)⟫ ^ 2 + 12 * (⟪(TL sg) ((sph a r) f), (TL sg) ((sph a r) f)⟫ - ∑ m, ⟪TP (Y m), (TL sg) ((sph a r) f)⟫ ^ 2)) ≤ (1 - ep c) / 2 * ∑ k, ∫ (x : Space), (fderiv ℝ (⇑((sph a r) f)) x) (Jv k x) ^ 2 ∂sg
    simp only [P,sum_add_distrib,←mul_sum,show la 3=12 by norm_num [la]]
    --> ⊢ (1 - ep c) / 2 * (r ^ 2 * ∑ i, v i r ^ 2 + ∑ x, la (ll x) * u x r ^ 2) + WW c a i * ∑ i, u i r ^ 2 + ((1 - ep c) / 2 * (r ^ 2 * (D r - ∑ i, v i r ^ 2) + 12 * (A r - ∑ i, u i r ^ 2)) + WW c a i * (A r - ∑ i, u i r ^ 2)) ≤ (1 - ep c) / 2 * (r ^ 2 * D r + ∑ k, ∫ (x : Space), (fderiv ℝ (⇑((sph a r) f)) x) (Jv k x) ^ 2 ∂sg) + WW c a i * A r
    simp only [A,u,F];linarith
  --> ⊢ (∫ (x : Space) in Metric.ball (Nu a) (rr (i + 1)), g x) - ∫ (x : Space) in Metric.ball (Nu a) (rr i), g x ≤ …
  have id := (denl c h (isCompact_closedBall (Nu a) (rr (i+1)))).mono_set Metric.ball_subset_closedBall
  --> id : IntegrableOn (den c ⇑f) (Metric.ball (Nu a) (rr (i + 1))) volume
  rw [←setIntegral_diff measurableSet_ball (ib _) (Metric.ball_subset_ball le),←setIntegral_diff measurableSet_ball id (Metric.ball_subset_ball le)]
  --> ⊢ ∫ (x : Space) in Metric.ball (Nu a) (rr (i + 1)) \ Metric.ball (Nu a) (rr i), g x ≤ ∫ (x : Space) in Metric.ball (Nu a) (rr (i + 1)) \ Metric.ball (Nu a) (rr i), den c (⇑f) x
  refine integral_mono_ae ((ib _).mono_set Set.diff_subset) (id.mono_set Set.diff_subset) ?_
  --> ⊢ g ≤ᵐ[volume.restrict (Metric.ball (Nu a) (rr (i + 1)) \ Metric.ball (Nu a) (rr i))] den c ⇑f
  filter_upwards [ae_restrict_mem (measurableSet_ball.diff measurableSet_ball),ae_restrict_of_ae (measure_eq_zero_iff_ae_notMem.1 (Measure.addHaar_sphere volume (Nu a) (rr i)))] with x hx hn
  --> x : Space;  hx : x ∈ Metric.ball (Nu a) (rr (i + 1)) \ Metric.ball (Nu a) (rr i)
  --> hn : x ∉ Metric.sphere (Nu a) (rr i)  ⊢ g x ≤ den c (⇑f) x
  simp [dist_eq_norm] at hx hn
  --> hx : ‖x - Nu a‖ < rr (i + 1) ∧ rr i ≤ ‖x - Nu a‖;  hn : ¬‖x - Nu a‖ = rr i
  by_cases f0 : f x=0
  --> f0 : f x = 0
  · simp [g,den,f0]
  --> f0 : ¬f x = 0
  have lt := lt_of_le_of_ne' hx.2 hn
  --> lt : rr i < ‖x - Nu a‖
  refine add_le_add le_rfl ?_
  --> ⊢ (‖x - Nu a‖ ^ 2)⁻¹ * (WW c a i * f x ^ 2) ≤ (Vc x - Vn x - th c) * f x ^ 2
  rw [←mul_assoc];gcongr
  --> ⊢ (‖x - Nu a‖ ^ 2)⁻¹ * WW c a i ≤ Vc x - Vn x - th c
  exact (inv_mul_le_iff₀ (pow_pos ((rr0 i).trans_lt lt) 2)).2 (Vin H c (su x f0) ha (mem_range.1 hi) lt hx.1.le)
end
noncomputable section
open Finset Function Numerics
open scoped RealInnerProductSpace
def m1 : Measure ℝ := (10⁻¹:NNReal)•volume.restrict (Set.Icc (-5) 5)
instance : CS m1 where
  measure_univ := by norm_num [m1,ENNReal.smul_def,ENNReal.inv_mul_cancel]
  k := ⟨Set.Icc (-5) 5,isCompact_Icc,Measure.ae_smul_measure (ae_restrict_mem measurableSet_Icc) _⟩
lemma m1i (f : ℝ → ℝ) : ∫ x,f x ∂m1=10⁻¹*∫ x in (-5)..5,f x := by
  rw [m1,integral_smul_nnreal_measure,integral_Icc_eq_integral_Ioo,ioo (by norm_num)];/-> ⊢ 10⁻¹ • ∫ (r : ℝ) in -5..5, f r = 10⁻¹ * ∫ (x : ℝ) in -5..5, f x -/ rfl
def om (n : ℤ) := n*Real.pi/5
def fc (f : ℝ → ℝ) (n) := ∫ x,Real.cos (om n*x)*f x ∂m1
def fs (f : ℝ → ℝ) (n) := ∫ x,Real.sin (om n*x)*f x ∂m1
def cas (n : ℤ) : C(ℝ,ℝ) := ⟨fun x=>Real.cos (om n*x)+Real.sin (om n*x),by fun_prop⟩
lemma caso : Orthonormal ℝ fun n=>TL m1 (cas n) := by
  rw [orthonormal_iff_ite];intro i j
  --> i j : ℤ  ⊢ ⟪(TL m1) (cas i), (TL m1) (cas j)⟫ = if i = j then 1 else 0
  have e (x) : cas i x*cas j x=Real.cos (om (i-j)*x)+Real.sin (om (i+j)*x) := by
    simp [cas,om,add_mul,sub_mul,add_div,sub_div,Real.cos_sub,Real.sin_add];ring
  have s (a) : ∫ x,Real.sin (a*x) ∂m1=0 := by by_cases h : a=0 <;> simp [m1i,h]
  simp only [TLi,e];rw [integral_add cint cint,s]
  --> ⊢ ∫ (a : ℝ), Real.cos (om (i - j) * a) ∂m1 + 0 = if i = j then 1 else 0
  split_ifs with h
  --> h : i = j  ⊢ ∫ (a : ℝ), Real.cos (om (i - j) * a) ∂m1 + 0 = 1
  · simp [h,om]
  --> h : ¬i = j  ⊢ ∫ (a : ℝ), Real.cos (om (i - j) * a) ∂m1 + 0 = 0
  have := sub_ne_zero.2 h
  --> this : i - j ≠ 0
  generalize i-j=n at this
  --> n : ℤ;  this : n ≠ 0  ⊢ ∫ (a : ℝ), Real.cos (om n * a) ∂m1 + 0 = 0
  rw [m1i,intervalIntegral.integral_comp_mul_left _ (by simp [om,this])];/-> ⊢ (10⁻¹ * (om n)⁻¹ • ∫ (x : ℝ) in om n * -5..om n * 5, Real.cos x) + 0 = 0 -/ simp [om]
lemma pars (f : C(ℝ,ℝ)) : HasSum (fun n=>fc f n^2+fs f n^2) (∫ x,f x^2 ∂m1) := by
  have lt : (-5:ℝ)<5 := by norm_num
  have := hasSum_sq_fourierCoeffOn (f:=fun x=>(f x:ℂ)) lt ((memLp_two_iff_integrable_sq_norm (by fun_prop)).2 (Continuous.integrableOn_Ioc (by fun_prop)))
  --> this : HasSum (fun i => ‖fourierCoeffOn lt (fun x => ↑(f x)) i‖ ^ 2) ((5 - -5)⁻¹ • ∫ (x : ℝ) in -5..5, ‖↑(f x)‖ ^ 2)
  have e (n) : fourierCoeffOn lt (fun x=>(f x:ℂ)) n=fc f n+(-fs f n:ℝ)*Complex.I := by
    have this (x : ℝ) : fourier (-n) (x:AddCircle (5- -5:ℝ))•(f x:ℂ)=(Real.cos (om n*x)*f x:ℝ)-(Real.sin (om n*x)*f x:ℝ)*Complex.I := by
      have : fourier (-n) (x:AddCircle (5- -5:ℝ))=Complex.exp (-(om n*x)*Complex.I) := by rw [fourier_coe_apply,om];congr 1;push_cast;/-> ⊢ 2 * ↑Real.pi * Complex.I * -↑n * ↑x / (5 - -5) = -(↑n * ↑Real.pi / 5 * ↑x) * Complex.I -/ ring
      rw [this,Complex.exp_mul_I];simp;/-> ⊢ (Complex.cos (↑(om n) * ↑x) + -(Complex.sin (↑(om n) * ↑x) * Complex.I)) * ↑(f x) = Complex.cos (↑(om n) * ↑x) * ↑(f x) - Complex.sin (↑(om n) * ↑x) * ↑(f x) * Complex.I -/ ring
    simp only [fourierCoeffOn_eq_integral,this]
    --> ⊢ (1 / (5 - -5)) • ∫ (x : ℝ) in -5..5, ↑(Real.cos (om n * x) * f x) - ↑(Real.sin (om n * x) * f x) * Complex.I = …
    rw [intervalIntegral.integral_sub (Continuous.intervalIntegrable (by fun_prop) _ _) (Continuous.intervalIntegrable (by fun_prop) _ _)]
    --> ⊢ (1 / (5 - -5)) • ((∫ (x : ℝ) in -5..5, ↑(Real.cos (om n * x) * f x)) - ∫ (x : ℝ) in -5..5, …) = …
    simp only [intervalIntegral.integral_mul_const,intervalIntegral.integral_ofReal,fc,fs,m1i,Complex.real_smul];push_cast;/-> ⊢ 1 / (5 - -5) * (↑(∫ (x : ℝ) in -5..5, Real.cos (om n * x) * f x) - ↑(∫ (x : ℝ) in -5..5, Real.sin (om n * x) * f x) * Complex.I) = 10⁻¹ * ↑(∫ (x : ℝ) in -5..5, Real.cos (om n * x) * f x) + -(10⁻¹ * ↑(∫ (x : ℝ) in -5..5, Real.sin (om n * x) * f x)) * Complex.I -/ ring
  simp only [e,Complex.sq_norm,Complex.normSq_add_mul_I] at this
  --> this : HasSum (fun i => fc (⇑f) i ^ 2 + (-fs (⇑f) i) ^ 2) ((5 - -5)⁻¹ • ∫ (x : ℝ) in -5..5, Complex.normSq ↑(f x))
  rw [m1i];norm_num [sq] at this ⊢;/-> this : HasSum (fun i => fc (⇑f) i * fc (⇑f) i + fs (⇑f) i * fs (⇑f) i) (1 / 10 * ∫ (x : ℝ) in -5..5, f x * f x)  ⊢ HasSum (fun n => fc (⇑f) n * fc (⇑f) n + fs (⇑f) n * fs (⇑f) n) (1 / 10 * ∫ (x : ℝ) in -5..5, f x * f x) -/ exact this
abbrev IM (M : ℕ) := ↥(Finset.Ioo (-M:ℤ) M)
lemma poin1 (M : ℕ) (f g : C(ℝ,ℝ)) (d : ∀ x,HasDerivAt f (g x) x) (a : f (-5)=0) (b : f 5=0) : (0.394*M^2)*(⟪TL m1 f,TL m1 f⟫-∑ n : IM M,⟪TL m1 (cas n),TL m1 f⟫^2)≤∫ x,g x^2 ∂m1 := by
  have e (n) : fc g n^2+fs g n^2=om n^2*(fc f n^2+fs f n^2) := by
    have c := intervalIntegral.integral_mul_deriv_eq_deriv_mul (a:= -5) (b:=5) (fun x _=>((hasDerivAt_id' x).const_mul (om n)).cos) (fun x _=>d x) ii ii
    --> c : ∫ (x : ℝ) in -5..5, Real.cos (om n * x) * g x = Real.cos (om n * 5) * f 5 - Real.cos (om n * -5) * f (-5) - ∫ (x : ℝ) in -5..5, -Real.sin (om n * x) * (om n * 1) * f x
    have s := intervalIntegral.integral_mul_deriv_eq_deriv_mul (a:= -5) (b:=5) (fun x _=>((hasDerivAt_id' x).const_mul (om n)).sin) (fun x _=>d x) ii ii
    --> s : ∫ (x : ℝ) in -5..5, Real.sin (om n * x) * g x = Real.sin (om n * 5) * f 5 - Real.sin (om n * -5) * f (-5) - ∫ (x : ℝ) in -5..5, Real.cos (om n * x) * (om n * 1) * f x
    simp only [fc,fs,m1i,c,s,a,b,mul_one,mul_right_comm _ (om n),intervalIntegral.integral_mul_const,neg_mul,intervalIntegral.integral_neg];/-> ⊢ (10⁻¹ * (Real.cos (om n * 5) * 0 - Real.cos (om n * -5) * 0 - -((∫ (x : ℝ) in -5..5, Real.sin (om n * x) * f x) * om n))) ^ 2 + (10⁻¹ * (Real.sin (om n * 5) * 0 - Real.sin (om n * -5) * 0 - (∫ (x : ℝ) in -5..5, Real.cos (om n * x) * f x) * om n)) ^ 2 = om n ^ 2 * ((10⁻¹ * ∫ (x : ℝ) in -5..5, Real.cos (om n * x) * f x) ^ 2 + (10⁻¹ * ∫ (x : ℝ) in -5..5, Real.sin (om n * x) * f x) ^ 2) -/ ring
  have t (n) : ⟪TL m1 (cas n),TL m1 f⟫^2=fc f n^2+fs f n^2+2*fc f n*fs f n := by
    simp only [TLi,cas,ContinuousMap.coe_mk,add_mul];rw [integral_add cint cint,add_sq'];/-> ⊢ (∫ (a : ℝ), Real.cos (om n * a) * f a ∂m1) ^ 2 + (∫ (a : ℝ), Real.sin (om n * a) * f a ∂m1) ^ 2 + (2 * ∫ (a : ℝ), Real.cos (om n * a) * f a ∂m1) * ∫ (a : ℝ), Real.sin (om n * a) * f a ∂m1 = … -/ rfl
  have z : ∑ n∈Ioo (-M:ℤ) M,2*fc f n*fs f n=∑ n∈Ioo (-M:ℤ) M,-(2*fc f n*fs f n) := sum_equiv (Equiv.neg ℤ) (by intro;simp;omega) (by simp [fc,fs,om,neg_div,integral_neg])
  rw [sum_neg_distrib,self_eq_neg] at z
  --> z : ∑ n ∈ Ioo (-↑M) ↑M, 2 * fc (⇑f) n * fs (⇑f) n = 0
  rw [sum_coe_sort _ fun n=>⟪TL m1 (cas n),TL m1 f⟫^2]
  --> ⊢ 0.394 * ↑M ^ 2 * (⟪(TL m1) f, (TL m1) f⟫ - ∑ i ∈ Ioo (-↑M) ↑M, ⟪(TL m1) (cas i), (TL m1) f⟫ ^ 2) ≤ ∫ (x : ℝ), g x ^ 2 ∂m1
  simp only [t];rw [sum_add_distrib,z,add_zero,TLi];simp only [←sq]
  --> ⊢ 0.394 * ↑M ^ 2 * (∫ (x : ℝ), f x ^ 2 ∂m1 - ∑ x ∈ Ioo (-↑M) ↑M, (fc (⇑f) x ^ 2 + fs (⇑f) x ^ 2)) ≤ ∫ (x : ℝ), g x ^ 2 ∂m1
  have f0 := hasSum_subtype_iff_indicator.1 ((Ioo (-M:ℤ) M).hasSum fun n=>fc f n^2+fs f n^2)
  --> f0 : HasSum ((↑(Ioo (-↑M) ↑M)).indicator fun n => fc (⇑f) n ^ 2 + fs (⇑f) n ^ 2) (∑ b ∈ Ioo (-↑M) ↑M, (fc (⇑f) b ^ 2 + fs (⇑f) b ^ 2))
  refine hasSum_le (fun n=>?_) (((pars f).sub f0).mul_left _) (pars g)
  --> n : ℤ
  --> ⊢ 0.394 * ↑M ^ 2 * (fc (⇑f) n ^ 2 + fs (⇑f) n ^ 2 - (↑(Ioo (-↑M) ↑M)).indicator (fun n => fc (⇑f) n ^ 2 + fs (⇑f) n ^ 2) n) ≤ fc (⇑g) n ^ 2 + fs (⇑g) n ^ 2
  rw [e,Set.indicator];split_ifs with h
  --> h : n ∈ ↑(Ioo (-↑M) ↑M)
  --> ⊢ 0.394 * ↑M ^ 2 * (fc (⇑f) n ^ 2 + fs (⇑f) n ^ 2 - (fc (⇑f) n ^ 2 + fs (⇑f) n ^ 2)) ≤ om n ^ 2 * (fc (⇑f) n ^ 2 + fs (⇑f) n ^ 2)
  · rw [sub_self,mul_zero];/-> ⊢ 0 ≤ om n ^ 2 * (fc (⇑f) n ^ 2 + fs (⇑f) n ^ 2) -/ positivity
  --> h : n ∉ ↑(Ioo (-↑M) ↑M)
  --> ⊢ 0.394 * ↑M ^ 2 * (fc (⇑f) n ^ 2 + fs (⇑f) n ^ 2 - 0) ≤ om n ^ 2 * (fc (⇑f) n ^ 2 + fs (⇑f) n ^ 2)
  rw [sub_zero];gcongr
  --> ⊢ 0.394 * ↑M ^ 2 ≤ om n ^ 2
  have : (M:ℝ)^2≤n^2 := by
    have h : n∉Ioo (-M:ℤ) M := h
    exact_mod_cast (show (M:ℤ)^2≤n^2 by rw [sq_le_sq];rw [mem_Ioo] at h;/-> h : ¬(-↑M < n ∧ n < ↑M)  ⊢ |↑M| ≤ |n| -/ grind only [abs_of_nonneg,abs_of_neg])
  have p : 9.85≤Real.pi^2 := by nlinarith only [Real.pi_gt_d2]
  unfold om;/-> ⊢ 0.394 * ↑M ^ 2 ≤ (↑n * Real.pi / 5) ^ 2 -/ nlinarith only [this,p,sq_nonneg (n:ℝ)]
def m3 : Measure Space := (PM m1 3).map (MeasurableEquiv.toLp 2 _)
lemma pis {X : Type} [MeasureSpace X] [SigmaFinite (volume : Measure X)] (n) (c : NNReal) (K : Set X) (μ : Measure X) [SigmaFinite μ] (h : μ=c•volume.restrict K) : PM μ n=c^n•volume.restrict (Set.univ.pi fun _=>K) := Measure.pi_eq fun s _=>by
  --> ⊢ (c ^ n • volume.restrict (Set.univ.pi fun x => K)) (Set.univ.pi s) = ∏ i, μ (s i)
  rw [volume_pi,Measure.restrict_pi_pi];simp [h,prod_mul_distrib];/-> ⊢ c ^ n • ∏ i, (volume.restrict K) (s i) = ↑c ^ n * ∏ i, (volume.restrict K) (s i) -/ rw [ENNReal.smul_def,ENNReal.coe_pow,smul_eq_mul]
def cube : Set Space := WithLp.toLp 2 '' Set.univ.pi fun _=>Set.Icc (-5) 5
lemma cubec : IsCompact cube := (isCompact_univ_pi fun _=>isCompact_Icc).image (by fun_prop)
lemma reg5 {x} (h : x∈region) (i) : |x i|<5 := by obtain ⟨a,b,c⟩ := h;/-> a : |x.ofLp 0| < 2.9;  b : |x.ofLp 1| < 4.1;  c : |x.ofLp 2| < 4.8 -/ fin_cases i <;> simp <;> linarith
lemma regc {x} (h : x∈region) : x∈cube := ⟨x.ofLp,fun i _=>abs_le.1 (reg5 h i).le,rfl⟩
def cc : NNReal := 10⁻¹^3
lemma cc0 : 0<cc := by unfold cc;positivity
lemma m3e : m3=cc•volume.restrict cube := by
  rw [m3,pis 3 _ _ m1 rfl,Measure.map_smul];congr 1
  --> ⊢ Measure.map (⇑(MeasurableEquiv.toLp 2 ((i : Fin 3) → (fun x => ℝ) i))) (volume.restrict (Set.univ.pi fun x => Set.Icc (-5) 5)) = volume.restrict cube
  exact ((PiLp.volume_preserving_toLp (Fin 3)).restrict_image_emb (MeasurableEquiv.toLp 2 _).measurableEmbedding _).map_eq
instance : CS m3 where
  toIsProbabilityMeasure := Measure.isProbabilityMeasure_map (MeasurableEquiv.measurable _).aemeasurable
  k := ⟨cube,cubec,by rw [m3e];/-> ⊢ ∀ᵐ (x : Space) ∂cc • volume.restrict cube, x ∈ cube -/ exact Measure.ae_smul_measure (ae_restrict_mem cubec.measurableSet) _⟩
lemma m3i (f : Space → ℝ) : ∫ x,f x ∂m3=∫ x,f (WithLp.toLp 2 x) ∂PM m1 3 := integral_map_equiv _ _
def bx (M) (I : Fin 3 → IM M) : C(Space,ℝ) := ⟨fun x=>ten (fun n : IM M=>cas n) I x.ofLp,by fun_prop⟩
lemma casm (M) : Orthonormal ℝ fun n : IM M=>TL m1 (cas n) := caso.comp _ Subtype.val_injective
lemma bxo (M) : Orthonormal ℝ fun I=>TL m3 (bx M I) := by
  have := teno (n:=3) (casm M)
  --> this : Orthonormal ℝ fun I => (TL (PM m1 3)) (ten (fun j => cas ↑j) I)
  simp only [orthonormal_iff_ite,TLi,m3i] at this ⊢;/-> this : ∀ (i j : Fin 3 → IM M), ∫ (x : Fin 3 → ℝ), (ten (fun j => cas ↑j) i) x * (ten (fun j => cas ↑j) j) x ∂PM m1 3 = if i = j then 1 else 0  ⊢ ∀ (i j : Fin 3 → IM M), ∫ (x : Fin 3 → ℝ), (bx M i) (WithLp.toLp 2 x) * (bx M j) (WithLp.toLp 2 x) ∂PM m1 3 = if i = j then 1 else 0 -/ exact this
def SS : Submodule ℝ C(Space,ℝ) where
  carrier := {f | ContDiff ℝ 1 f ∧ ∀ x,f x≠0 → x∈region}
  zero_mem' := ⟨contDiff_const,by simp⟩
  add_mem' a b := ⟨a.1.add b.1,fun x=>by have := a.2 x;have := b.2 x;simp only [ContinuousMap.add_apply];intro h;by_contra k;apply h;/-> this✝ : a✝ x ≠ 0 → x ∈ region;  this : b✝ x ≠ 0 → x ∈ region;  h : a✝ x + b✝ x ≠ 0;  k : x ∉ region  ⊢ a✝ x + b✝ x = 0 -/ rw [not_not.1 (mt (a.2 x) k),not_not.1 (mt (b.2 x) k),add_zero]⟩
  smul_mem' c _ a := ⟨a.1.const_smul c,fun x h=>a.2 x (right_ne_zero_of_mul h)⟩
@[fun_prop] lemma SSc (f : SS) : Continuous (fderiv ℝ f.1) := f.2.1.continuous_fderiv one_ne_zero
def TS := (TL m3).comp SS.subtype
lemma poin (M : ℕ) (h : 0<M) (f : SS) : ⟪TS f,TS f⟫-∑ I,⟪TL m3 (bx M I),TS f⟫^2≤∫ x,gr f.1 x/(0.394*M^2) ∂m3 := by
  have c := SSc f
  --> c : Continuous (fderiv ℝ ⇑↑f)
  have := tenu (casm M) ⟨fun x=>f.1 (WithLp.toLp 2 x),by fun_prop⟩ (fun i x=>fderiv ℝ f.1 (WithLp.toLp 2 x) (e3 i)^2/(0.394*M^2)) (fun _=>cint) (fun i x=>by
    --> i : Fin 3;  x : Fin 3 → ℝ
    --> ⊢ ⟪(Sl m1 i x) { toFun := fun x => ↑f (WithLp.toLp 2 x), continuous_toFun := ⋯ }, (Sl m1 i x) { toFun := fun x => ↑f (WithLp.toLp 2 x), continuous_toFun := ⋯ }⟫ - ∑ j, ⟪(TL m1) (cas ↑j), (Sl m1 i x) { toFun := fun x => ↑f (WithLp.toLp 2 x), continuous_toFun := ⋯ }⟫ ^ 2 ≤ ∫ (y : ℝ), (fderiv ℝ (⇑↑f) (WithLp.toLp 2 (update x i y))) (e3 i) ^ 2 / (0.394 * ↑M ^ 2) ∂m1
    rw [integral_div,le_div_iff₀' (by positivity)]
    --> ⊢ 0.394 * ↑M ^ 2 * (… - …) ≤ ∫ (a : ℝ), (fderiv ℝ (⇑↑f) (WithLp.toLp 2 (update x i a))) (e3 i) ^ 2 ∂m1
    have z (y) (h : |y|=5) : f.1 (WithLp.toLp 2 (update x i y))=0 := by by_contra n;/-> n : ¬↑f (WithLp.toLp 2 (update x i y)) = 0  ⊢ False -/ simpa [h] using reg5 (f.2.2 _ n) i
    refine poin1 M ⟨fun y=>f.1 (WithLp.toLp 2 (update x i y)),by fun_prop⟩ ⟨fun y=>fderiv ℝ f.1 (WithLp.toLp 2 (update x i y)) (e3 i),by fun_prop⟩ (fun y=>?_) (z _ (by simp)) (z _ (by simp))
    --> y : ℝ
    --> ⊢ HasDerivAt (⇑{ toFun := fun y => ↑f (WithLp.toLp 2 (update x i y)), continuous_toFun := ⋯ }) ({ toFun := fun y => (fderiv ℝ (⇑↑f) (WithLp.toLp 2 (update x i y))) (e3 i), continuous_toFun := ⋯ } y) y
    exact (f.2.1.differentiable one_ne_zero _).hasFDerivAt.comp_hasDerivAt y ((EuclideanSpace.equiv (Fin 3) ℝ).symm.hasFDerivAt.comp_hasDerivAt y (hasDerivAt_update x i y)))
  --> this : ⟪(TL (PM m1 3)) { toFun := fun x => ↑f (WithLp.toLp 2 x), continuous_toFun := ⋯ }, (TL (PM m1 3)) { toFun := fun x => ↑f (WithLp.toLp 2 x), continuous_toFun := ⋯ }⟫ - ∑ I, ⟪(TL (PM m1 3)) (ten (fun j => cas ↑j) I), (TL (PM m1 3)) { toFun := fun x => ↑f (WithLp.toLp 2 x), continuous_toFun := ⋯ }⟫ ^ 2 ≤ ∑ i, ∫ (x : Fin 3 → ℝ), (fderiv ℝ (⇑↑f) (WithLp.toLp 2 x)) (e3 i) ^ 2 / (0.394 * ↑M ^ 2) ∂PM m1 3
  rw [←integral_finset_sum _ fun _ _=>cint] at this
  --> this : … ≤ ∫ (a : Fin 3 → ℝ), ∑ i, (fderiv ℝ (⇑↑f) (WithLp.toLp 2 a)) (e3 i) ^ 2 / (0.394 * ↑M ^ 2) ∂PM m1 3
  simp only [TS,LinearMap.comp_apply,TLi,m3i,gr,sum_div] at this ⊢;exact this
lemma imul {X : Type} [NormedAddCommGroup X] [ProperSpace X] [MeasurableSpace X] [BorelSpace X] {μ : Measure X} [CS μ] {f g : X → ℝ} (h : Integrable f μ) (c : Continuous g := by fun_prop) : Integrable (fun x=>f x*g x) μ := by
  obtain ⟨K,a,b⟩ := CS.r μ
  --> K : Set X;  a : IsCompact K;  b : μ.restrict K = μ
  rw [←b];/-> ⊢ Integrable (fun x => f x * g x) (μ.restrict K) -/ exact h.integrableOn.mul_continuousOn c.continuousOn a
lemma Vni : Integrable Vn m3 := by rw [m3e];/-> ⊢ Integrable Vn (cc • volume.restrict cube) -/ exact Integrable.smul_measure_nnreal (Vnl.integrableOn_isCompact cubec)
def sh := 1-en 0
def VV (x) := Vc x-Vn x+sh
lemma VVi : Integrable VV m3 := ((cint Vcc).sub Vni).add (integrable_const _)
def qq : SS →ₗ[ℝ] SS →ₗ[ℝ] ℝ :=
  let D (k) : SS →ₗ[ℝ] C(Space,ℝ) := ⟨⟨fun f=>⟨fun x=>fderiv ℝ f.1 x (e3 k),(SSc f).clm_apply continuous_const⟩,fun f g=>by ext x;simp [fderiv_add (f.2.1.differentiable one_ne_zero x) (g.2.1.differentiable one_ne_zero x)]⟩,fun c f=>by ext x;/-> x : Space  ⊢ ({ toFun := fun f => { toFun := fun x => (fderiv ℝ (⇑↑f) x) (e3 k), continuous_toFun := ⋯ }, map_add' := ⋯ }.toFun (c • f)) x = ((RingHom.id ℝ) c • { toFun := fun f => { toFun := fun x => (fderiv ℝ (⇑↑f) x) (e3 k), continuous_toFun := ⋯ }, map_add' := ⋯ }.toFun f) x -/ simp [fderiv_const_smul (f.2.1.differentiable one_ne_zero x)]⟩
  let V : C(Space,ℝ) →ₗ[ℝ] ℝ := ⟨⟨fun f=>∫ x,VV x*f x ∂m3,fun f g=>by simp only [ContinuousMap.add_apply,mul_add];exact integral_add (imul VVi) (imul VVi)⟩,fun c f=>by simp [mul_left_comm _ c,integral_const_mul]⟩
  (1/2:ℝ)•∑ k,(innerₗ _).compl₁₂ ((TL m3).comp (D k)) ((TL m3).comp (D k))+((LinearMap.mul ℝ _).compl₁₂ SS.subtype SS.subtype).compr₂ V
lemma qqa (f g) : qq f g=1/2*(∑ k,∫ x,fderiv ℝ f.1 x (e3 k)*fderiv ℝ g.1 x (e3 k) ∂m3)+∫ x,VV x*(f.1 x*g.1 x) ∂m3 := by simp [qq,TLi]
lemma gri (f : SS) : Integrable (gr f.1) m3 := by have := SSc f;unfold gr;/-> this : Continuous (fderiv ℝ ⇑↑f)  ⊢ Integrable (fun x => ∑ k, (fderiv ℝ (⇑↑f) x) (e3 k) ^ 2) m3 -/ exact cint
lemma qqe (f) : qq f f=∫ x,(1/2*gr f.1 x+VV x*f.1 x^2) ∂m3 := by
  have := SSc f
  --> this : Continuous (fderiv ℝ ⇑↑f)
  rw [qqa,integral_add ((gri f).const_mul _) (imul VVi),integral_const_mul,←integral_finset_sum _ fun _ _=>cint];/-> ⊢ 1 / 2 * ∫ (a : Space), ∑ i, (fderiv ℝ (⇑↑f) a) (e3 i) * (fderiv ℝ (⇑↑f) a) (e3 i) ∂m3 + ∫ (x : Space), VV x * (↑f x * ↑f x) ∂m3 = 1 / 2 * ∫ (a : Space), gr (⇑↑f) a ∂m3 + ∫ (a : Space), VV a * ↑f a ^ 2 ∂m3 -/ simp only [gr,sq]
lemma count (H : Facts) {c} (hc : c<nc+1) (M : ℕ) {E} (hE : E≤th c+ep c*0.197*M^2) : Cnt qq TS (E+sh) (cn c+(2*M-1)^3) := by
  obtain ⟨A,ca,ma⟩ : ∃ A : Finset (ℕ×Fin 9×ℕ),#A=cn c ∧ ∀ a<2,∀ m,∀ i<40001,nd c a (ll m) i≠0 → (a,m,i)∈A := by
    unfold cn;generalize 40001=n
    --> n : ℕ
    --> ⊢ ∃ A, (#A = ∑ a ∈ range 2, ∑ m ∈ range 9, ∑ i ∈ range n, if nd c a (lm m) i = 0 then 0 else 1) ∧ ∀ a < 2, ∀ (m : Fin 9), ∀ i < n, nd c a (ll m) i ≠ 0 → (a, m, i) ∈ A
    refine ⟨(range 2×ˢuniv×ˢrange n).filter fun p=>nd c p.1 (ll p.2.1) p.2.2≠0,?_,by intro a h m i g k;simp only [mem_filter,mem_product,mem_range,mem_univ];/-> a : ℕ;  h : a < 2;  m : Fin 9;  i : ℕ;  g : i < n;  k : nd c a (ll m) i ≠ 0  ⊢ (a < 2 ∧ True ∧ i < n) ∧ nd c a (ll m) i ≠ 0 -/ tauto⟩
    --> ⊢ #({p ∈ range 2 ×ˢ univ ×ˢ range n | nd c p.1 (ll p.2.1) p.2.2 ≠ 0}) = …
    simp only [card_filter,sum_product,sum_range (n:=9),show ∀ m,ll m=lm m by decide,ite_not]
  refine ⟨A⊕(Fin 3 → IM M),inferInstance,Sum.elim (fun p=>innerₛₗ ℝ (TP (Y p.1.2.1))∘ₗTL sg∘ₗsph p.1.1 (rr p.1.2.2)∘ₗSS.subtype) (fun I=>innerₛₗ ℝ (TL m3 (bx M I))∘ₗTS),?_,fun f z=>?_⟩
  --> ⊢ Fintype.card (↥A ⊕ (Fin 3 → IM M)) ≤ cn c + (2 * M - 1) ^ 3
  · simp only [Fintype.card_sum,Fintype.card_fun,Fintype.card_coe,ca,Int.card_Ioo,Fintype.card_fin];apply Nat.add_le_add_left;apply Nat.pow_le_pow_left;/-> ⊢ (↑M - -↑M - 1).toNat ≤ 2 * M - 1 -/ omega
  --> f : ↥SS
  --> z : ∀ (k : ↥A ⊕ (Fin 3 → IM M)), (Sum.elim (fun p => (innerₛₗ ℝ) (TP (Y (↑p).2.1)) ∘ₗ TL sg ∘ₗ sph (↑p).1 (rr (↑p).2.2) ∘ₗ SS.subtype) (fun I => (innerₛₗ ℝ) ((TL m3) (bx M I)) ∘ₗ TS) k) f = 0
  --> ⊢ (E + sh) * ⟪TS f, TS f⟫ ≤ (qq f) f
  have at' (a) (ha : a<2) := atom H hc ha f.1 f.2.1 f.2.2 fun m i h g=>z (.inl ⟨_,ma a ha m i h g⟩)
  --> at' : ∀ a < 2, 0 ≤ ∫ (x : Space) in Metric.ball (Nu a) 2.114, den c (⇑↑f) x
  have ze (x) (h : x∉cube) : den c f.1 x=0 := by
    have : x∉tsupport f.1 := fun g=>h (closure_minimal (fun x h=>regc (f.2.2 x h)) cubec.isClosed g)
    simp [den,gr,image_eq_zero_of_notMem_tsupport this,fderiv_of_notMem_tsupport ℝ this]
  have id := (denl c f.2.1 cubec).integrable_of_forall_notMem_eq_zero ze
  --> id : Integrable (den c ⇑↑f) volume
  obtain ⟨e0,e1,_⟩ := H.2.2.2.2.2.2.1 c hc
  --> e0 : 0 ≤ ep c;  e1 : ep c < 1
  --> right✝ : th c ≤ -de 0 - de 1 - ∑ k ∈ range 25, w k * mm (uu 0 k 2.114 + uu 1 k 2.114)
  have g0 (x) : 0≤gr f.1 x := by unfold gr;/-> ⊢ 0 ≤ ∑ k, (fderiv ℝ (⇑↑f) x) (e3 k) ^ 2 -/ positivity
  have p : 0≤∫ x,den c f.1 x ∂m3 := by
    rw [m3e,integral_smul_nnreal_measure,setIntegral_eq_integral_of_forall_compl_eq_zero ze]
    --> ⊢ 0 ≤ cc • ∫ (x : Space), den c (⇑↑f) x ∂volume
    refine mul_nonneg cc.2 ?_
    --> ⊢ 0 ≤ ∫ (x : Space), den c (⇑↑f) x ∂volume
    have m : MeasurableSet (Metric.ball (Nu 0) 2.114∪Metric.ball (Nu 1) 2.114) := measurableSet_ball.union measurableSet_ball
    rw [←integral_add_compl m id,setIntegral_union (Metric.ball_disjoint_ball (by rw [dist_eq_norm,Nd two_pos one_lt_two];norm_num)) measurableSet_ball id.integrableOn id.integrableOn]
    --> ⊢ 0 ≤ ((∫ (x : Space) in Metric.ball (Nu 0) 2.114, den c (⇑↑f) x) + ∫ (x : Space) in Metric.ball (Nu 1) 2.114, den c (⇑↑f) x) + ∫ (x : Space) in (Metric.ball (Nu 0) 2.114 ∪ Metric.ball (Nu 1) 2.114)ᶜ, den c (⇑↑f) x ∂volume
    refine add_nonneg (add_nonneg (at' 0 two_pos) (at' 1 one_lt_two)) (setIntegral_nonneg m.compl fun x hx=>add_nonneg (mul_nonneg (by linarith) (g0 x)) ?_)
    --> x : Space;  hx : x ∈ (Metric.ball (Nu 0) 2.114 ∪ Metric.ball (Nu 1) 2.114)ᶜ
    --> ⊢ 0 ≤ (Vc x - Vn x - th c) * ↑f x ^ 2
    by_cases h : f.1 x=0
    --> h : ↑f x = 0
    · simp [h]
    --> h : ¬↑f x = 0
    simp [dist_eq_norm] at hx
    --> hx : 2.114 ≤ ‖x - Nu 0‖ ∧ 2.114 ≤ ‖x - Nu 1‖
    exact mul_nonneg (sub_nonneg.2 (Vout H (f.2.2 x h) hc hx.1 hx.2)) (sq_nonneg _)
  have e (x) : den c f.1 x=(1/2*gr f.1 x+VV x*f.1 x^2)-(ep c/2*gr f.1 x+(th c+sh)*(f.1 x*f.1 x)) := by unfold den VV;/-> ⊢ (1 - ep c) / 2 * gr (⇑↑f) x + (Vc x - Vn x - th c) * ↑f x ^ 2 = 1 / 2 * gr (⇑↑f) x + (Vc x - Vn x + sh) * ↑f x ^ 2 - … -/ ring
  simp only [e] at p
  --> p : 0 ≤ ∫ (x : Space), 1 / 2 * gr (⇑↑f) x + VV x * ↑f x ^ 2 - (ep c / 2 * gr (⇑↑f) x + (th c + sh) * (↑f x * ↑f x)) ∂m3
  rw [integral_sub (((gri f).const_mul _).fun_add (imul VVi)) (((gri f).const_mul _).fun_add cint),←qqe,integral_add ((gri f).const_mul _) cint,integral_const_mul,integral_const_mul,←TLi] at p
  --> p : 0 ≤ (qq f) f - (ep c / 2 * ∫ (a : Space), gr (⇑↑f) a ∂m3 + (th c + sh) * ⟪(TL m3) ↑f, (TL m3) ↑f⟫)
  have k : (0.394*M^2)*⟪TS f,TS f⟫≤∫ x,gr f.1 x ∂m3 := by
    rcases M.eq_zero_or_pos with h|h
    --> h : M = 0
    · simpa [h] using integral_nonneg (μ:=m3) g0
    --> h : M > 0
    have z (I) : ⟪TL m3 (bx M I),TS f⟫=0 := z (.inr I)
    rw [←le_div_iff₀' (mul_pos (by norm_num) (pow_pos (Nat.cast_pos.2 h) 2)),←integral_div];/-> ⊢ ⟪TS f, TS f⟫ ≤ ∫ (a : Space), gr (⇑↑f) a / (0.394 * ↑M ^ 2) ∂m3 -/ simpa [z] using poin M h f
  rw [show TL m3 f.1=TS f from rfl] at p
  --> p : 0 ≤ (qq f) f - (ep c / 2 * ∫ (a : Space), gr (⇑↑f) a ∂m3 + (th c + sh) * ⟪TS f, TS f⟫)
  linarith [mul_le_mul_of_nonneg_left k e0,mul_le_mul_of_nonneg_left hE (real_inner_self_nonneg (x:=TS f))]
lemma cntk (H : Facts) {k} (h : k<nl+1) : Cnt qq TS (en k+sh) (ct k) := count H (H.2.2.2.2.2.2.2.1 k h).1 _ (H.2.2.2.2.2.2.2.1 k h).2
lemma ladder (H : Facts) (ι : Type) [Fintype ι] : ∃ Λ,∀ l : ι → ℝ,(∀ E≤Λ,∀ m,Cnt qq TS E m → #{j | l j<E}≤ m) → ∑ j,FF (l j-sh)≤BB+0.002 := by
  obtain ⟨mo,c0,c1,e0,t0,n0⟩ := H.2.2.2.2.2.2.2.2.1
  --> mo : ∀ k < nl, en k ≤ en (k + 1);  c0 : ct 0 = 0;  c1 : cn nc ≤ 1000;  e0 : 2e-2 ≤ ep nc
  --> t0 : mu ≤ th nc;  n0 : mu + 4 ≤ en nl
  have an : Antitone FF := fun a b h=>by unfold FF;/-> a b : ℝ;  h : a ≤ b  ⊢ Real.log (1 + Real.exp (10 * (mu - b))) ≤ Real.log (1 + Real.exp (10 * (mu - a))) -/ gcongr
  have f0 (x) : 0≤FF x := Real.log_nonneg (le_add_of_nonneg_right (by positivity))
  have fk (k : ℕ) : FF (mu+k)≤(1/1024)^k := by
    refine (Real.log_le_sub_one_of_pos (by positivity)).trans ?_
    --> ⊢ 1 + Real.exp (10 * (mu - (mu + ↑k))) - 1 ≤ (1 / 1024) ^ k
    rw [add_sub_cancel_left,show 10*(mu-(mu+k))=k*((10:ℕ)* -1) by push_cast;ring,Real.exp_nat_mul,Real.exp_nat_mul,show (1/1024:ℝ)=(1/2)^10 by norm_num]
    --> ⊢ (Real.exp (-1) ^ 10) ^ k ≤ ((1 / 2) ^ 10) ^ k
    gcongr;/-> ⊢ Real.exp (-1) ≤ 1 / 2 -/ linarith [Real.exp_neg_one_lt_d9]
  obtain ⟨K,k1,k2⟩ := ((((tendsto_pow_atTop_nhds_zero_of_lt_one (r:=(1/1024:ℝ)) (by norm_num) (by norm_num)).const_mul (Fintype.card ι:ℝ)).eventually_lt_const (u:=0.001) (by norm_num)).and (Filter.eventually_ge_atTop 4)).exists
  --> K : ℕ;  k1 : ↑(Fintype.card ι) * (1 / 1024) ^ K < 1e-3;  k2 : 4 ≤ K
  obtain ⟨L,hL⟩ := ((Set.finite_Iic nl).image fun k=>en k+sh).bddAbove
  --> L : ℝ;  hL : L ∈ upperBounds ((fun k => en k + sh) '' Set.Iic nl)
  refine ⟨max L (mu+K+sh),fun l h=>?_⟩
  --> l : ι → ℝ;  h : ∀ E ≤ max L (mu + ↑K + sh), ∀ (m : ℕ), Cnt qq TS E m → #{j | l j < E} ≤ m
  let G (E) := ∑ j,(FF (min (l j-sh) E)-FF E)
  have st (a b) (m : ℕ) (ab : a≤b) (h : #{j | l j<b+sh}≤ m) : G b≤G a+m*(FF a-FF b) := by
    refine le_trans ?_ (add_le_add le_rfl (mul_le_mul_of_nonneg_right (Nat.cast_le.2 h) (sub_nonneg.2 (an ab))))
    --> ⊢ G b ≤ G a + ↑(#{j | l j < b + sh}) * (FF a - FF b)
    simp only [G,card_filter,Nat.cast_sum,sum_mul,←sum_add_distrib];refine sum_le_sum fun j _=>?_
    --> j : ι;  x✝ : j ∈ univ
    --> ⊢ FF (min (l j - sh) b) - FF b ≤ FF (min (l j - sh) a) - FF a + ↑(if l j < b + sh then 1 else 0) * (FF a - FF b)
    split_ifs with h
    --> h : l j < b + sh  ⊢ FF (min (l j - sh) b) - FF b ≤ FF (min (l j - sh) a) - FF a + ↑1 * (FF a - FF b)
    · push_cast;/-> ⊢ FF (min (l j - sh) b) - FF b ≤ FF (min (l j - sh) a) - FF a + 1 * (FF a - FF b) -/ linarith [an (min_le_min_left (l j-sh) ab)]
    --> h : ¬l j < b + sh  ⊢ FF (min (l j - sh) b) - FF b ≤ FF (min (l j - sh) a) - FF a + ↑0 * (FF a - FF b)
    rw [min_eq_right (by linarith),min_eq_right (by linarith)];/-> ⊢ FF b - FF b ≤ FF a - FF a + ↑0 * (FF a - FF b) -/ simp
  have ck (k) (hk : k≤nl) := h _ (le_max_of_le_left (hL ⟨k,hk,rfl⟩)) _ (cntk H (k:=k) (by omega))
  --> ck : ∀ k ≤ nl, #{j | l j < (fun k => en k + sh) k} ≤ ct k
  have a (k) : k≤nl → G (en k)≤∑ k∈range k,ct (k+1)*(FF (en k)-FF (en (k+1))) := by
    induction k with
    | zero =>
      --> ⊢ 0 ≤ nl → G (en 0) ≤ ∑ k ∈ range 0, ↑(ct (k + 1)) * (FF (en k) - FF (en (k + 1)))
      intro z;have := ck 0 z;simp [c0] at this
      --> z : 0 ≤ nl;  this : ∀ ⦃x : ι⦄, en 0 + sh ≤ l x
      exact (sum_eq_zero fun j _=>by rw [min_eq_right (by linarith [@this j]),sub_self]).le
    --> ih : k ≤ nl → G (en k) ≤ ∑ k ∈ range k, ↑(ct (k + 1)) * (FF (en k) - FF (en (k + 1)))
    --> ⊢ k + 1 ≤ nl → G (en (k + 1)) ≤ ∑ k ∈ range (k + 1), ↑(ct (k + 1)) * (FF (en k) - FF (en (k + 1)))
    | succ k ih => intro z;rw [sum_range_succ];/-> z : k + 1 ≤ nl  ⊢ G (en (k + 1)) ≤ ∑ x ∈ range k, ↑(ct (x + 1)) * (FF (en x) - FF (en (x + 1))) + … -/ linarith [ih (by omega),st _ _ _ (mo k z) (ck _ z)]
  have b (k) (h4 : 4≤k) : k≤K → G (max (en nl) (mu+k))≤BB+0.001-0.016*(1/2)^k := by
    induction k,h4 using Nat.le_induction with
    --> ⊢ 4 ≤ K → G (max (en nl) (mu + ↑4)) ≤ BB + 1e-3 - 16e-3 * (1 / 2) ^ 4
    | base => intro;push_cast;rw [max_eq_left n0];unfold BB;/-> ⊢ G (en nl) ≤ ∑ k ∈ range nl, ↑(ct (k + 1)) * (FF (en k) - FF (en (k + 1))) + 1e-3 - 16e-3 * (1 / 2) ^ 4 -/ linarith [a nl le_rfl]
    | succ k h4 ih =>
      --> ih : k ≤ K → G (max (en nl) (mu + ↑k)) ≤ BB + 1e-3 - 16e-3 * (1 / 2) ^ k
      --> ⊢ k + 1 ≤ K → G (max (en nl) (mu + ↑(k + 1))) ≤ BB + 1e-3 - 16e-3 * (1 / 2) ^ (k + 1)
      intro z;have ih := ih (by omega)
      --> z : k + 1 ≤ K;  ih : G (max (en nl) (mu + ↑k)) ≤ BB + 1e-3 - 16e-3 * (1 / 2) ^ k
      have p : (0:ℝ)<(1/2)^k := by positivity
      have k0 : (0:ℝ)≤k := by positivity
      rw [pow_succ];push_cast
      --> ⊢ G (max (en nl) (mu + (↑k + 1))) ≤ BB + 1e-3 - 16e-3 * ((1 / 2) ^ k * (1 / 2))
      rcases le_total (mu+(k+1)) (en nl) with g|g
      --> g : mu + (↑k + 1) ≤ en nl
      · rw [max_eq_left (by linarith)] at ih ⊢;/-> ih : G (en nl) ≤ BB + 1e-3 - 16e-3 * (1 / 2) ^ k  ⊢ G (en nl) ≤ BB + 1e-3 - 16e-3 * ((1 / 2) ^ k * (1 / 2)) -/ linarith
      --> g : en nl ≤ mu + (↑k + 1)
      rw [max_eq_right g]
      --> ⊢ G (mu + (↑k + 1)) ≤ BB + 1e-3 - 16e-3 * ((1 / 2) ^ k * (1 / 2))
      have s := st (max (en nl) (mu+k)) (mu+(k+1)) (65000*8^k) (max_le g (by linarith)) ((h _ (le_max_of_le_right (by gcongr;exact_mod_cast z)) _ (count H (lt_add_one nc) (20*(k+1)) (by push_cast;nlinarith only [t0,k0,mul_le_mul_of_nonneg_left e0 (sq_nonneg (k+1:ℝ))]))).trans (by
        --> ⊢ cn nc + (2 * (20 * (k + 1)) - 1) ^ 3 ≤ 65000 * 8 ^ k
        have a : k<2^k := Nat.lt_two_pow_self
        have := Nat.pow_le_pow_left (show 2*(20*(k+1))-1≤40*2^k by omega) 3
        --> this : (2 * (20 * (k + 1)) - 1) ^ 3 ≤ (40 * 2 ^ k) ^ 3
        rw [mul_pow,pow_right_comm 2] at this;norm_num at this
        --> this : (2 * (20 * (k + 1)) - 1) ^ 3 ≤ 64000 * 8 ^ k
        have : 0<8^k := by positivity
        omega))
      --> s : G (mu + (↑k + 1)) ≤ G (max (en nl) (mu + ↑k)) + ↑(65000 * 8 ^ k) * (FF (max (en nl) (mu + ↑k)) - FF (mu + (↑k + 1)))
      have t : ((65000*8^k:ℕ):ℝ)*(FF (max (en nl) (mu+k))-FF (mu+(k+1)))≤65000*((1/64)^k*(1/2)^k) := by
        rw [←mul_pow,show (1/64*(1/2):ℝ)=8*(1/1024) by norm_num,mul_pow,←mul_assoc];push_cast;gcongr
        --> ⊢ FF (max (en nl) (mu + ↑k)) - FF (mu + (↑k + 1)) ≤ (1 / 1024) ^ k
        linarith [fk k,f0 (mu+(k+1)),an (le_max_right (en nl) (mu+k))]
      have := pow_le_pow_of_le_one (a:=(1/64:ℝ)) (by norm_num) (by norm_num) h4
      --> this : (1 / 64) ^ k ≤ (1 / 64) ^ 4
      linarith [mul_le_mul_of_nonneg_left this p.le]
  have b := b K k2 le_rfl
  --> b : G (max (en nl) (mu + ↑K)) ≤ BB + 1e-3 - 16e-3 * (1 / 2) ^ K
  simp only [G,sum_sub_distrib,sum_const,card_univ,nsmul_eq_mul] at b
  --> b : ∑ x, FF (min (l x - sh) (max (en nl) (mu + ↑K))) - ↑(Fintype.card ι) * FF (max (en nl) (mu + ↑K)) ≤ BB + 1e-3 - 16e-3 * (1 / 2) ^ K
  have := sum_le_sum (s:=univ) fun j _=>an (min_le_left (l j-sh) (max (en nl) (mu+K)))
  --> this : ∑ i, FF (l i - sh) ≤ ∑ i, FF (min (l i - sh) (max (en nl) (mu + ↑K)))
  linarith [show (0:ℝ)<(1/2)^K by positivity,mul_le_mul_of_nonneg_left ((an (le_max_right (en nl) _)).trans (fk K)) (Nat.cast_nonneg (α:=ℝ) (Fintype.card ι))]
lemma PMi {n} {f : (Fin n → Space) → ℝ} (h : ∀ x,x∉Set.univ.pi (fun _=>cube) → f x=0) : ∫ x,f x ∂PM m3 n=cc^n*∫ x,f x := by
  rw [pis n _ _ m3 m3e,integral_smul_nnreal_measure,setIntegral_eq_integral_of_forall_compl_eq_zero h];/-> ⊢ cc ^ n • ∫ (x : Fin n → Space), f x ∂volume = ↑cc ^ n * ∫ (x : Fin n → Space), f x -/ rfl
lemma c2l : LocallyIntegrable (fun p : Space×Space=>‖p.1-p.2‖⁻¹) (volume.prod volume) := …  -- left out, as it's proved elsewhere
lemma mp2 {n} {i j : Fin n} (h : i≠j) : MeasurePreserving (fun x=>(x i,x j)) (PM m3 n) (m3.prod m3) := ⟨by fun_prop,by
  --> ⊢ Measure.map (fun x => (x i, x j)) (PM m3 n) = m3.prod m3
  have := (ProbabilityTheory.indepFun_iff_map_prod_eq_prod_map_map (measurable_pi_apply i).aemeasurable (measurable_pi_apply j).aemeasurable).1 ((ProbabilityTheory.iIndepFun_pi (μ:=fun _ : Fin n=>m3) (X:=fun _ x=>x) fun _=>aemeasurable_id).indepFun h)
  --> this : Measure.map (fun ω => (ω i, ω j)) (Measure.pi fun x => m3) = (Measure.map (fun f => f i) (Measure.pi fun x => m3)).prod (Measure.map (fun f => f j) (Measure.pi fun x => m3))
  exact this.trans (congrArg₂ _ (measurePreserving_eval _ i).map_eq (measurePreserving_eval _ j).map_eq)⟩
lemma repi {n} {i j : Fin n} (h : i≠j) : Integrable (fun x=>1/‖x i-x j‖) (PM m3 n) := by
  simp only [one_div];refine (mp2 h).integrable_comp_of_integrable (g:=fun p=>‖p.1-p.2‖⁻¹) ?_
  --> ⊢ Integrable (fun p => ‖p.1 - p.2‖⁻¹) (m3.prod m3)
  simp only [m3e,ENNReal.smul_def,Measure.prod_smul_left,Measure.prod_smul_right,Measure.prod_restrict]
  --> ⊢ Integrable (fun p => ‖p.1 - p.2‖⁻¹) (↑cc • ↑cc • (volume.prod volume).restrict (cube ×ˢ cube))
  exact (Integrable.smul_measure (c2l.integrableOn_isCompact (cubec.prod cubec)) (by simp)).smul_measure (by simp)
lemma evi {n} (i : Fin n) {f : Space → ℝ} (h : Integrable f m3) : Integrable (fun x=>f (x i)) (PM m3 n) := (measurePreserving_eval (fun _=>m3) i).integrable_comp_of_integrable h
abbrev Mo (n up) := (molecule n up nuclei).confine region
lemma pote {n} (up x) : (Mo n up).potential x=∑ i,∑ j∈Iio i,1/‖x i-x j‖-∑ i,Vn (x i)+408/4.228 := by
  have : nuclei=[(24,Nu 0),(17,Nu 1)] := rfl
  change coulomb nuclei x+nuclearRepulsion nuclei=_
  --> ⊢ coulomb nuclei x + nuclearRepulsion nuclei = ∑ i, ∑ j < i, 1 / ‖x i - x j‖ - ∑ i, Vn (x i) + 408 / 4.228
  simp [this,coulomb,nuclearRepulsion,Nd,Vn,Z];/-> ⊢ 24 * 17 / 4.228 = 408 / 4.228 -/ norm_num
lemma poti {n} (up) : Integrable (Mo n up).potential (PM m3 n) := by
  rw [funext (pote up)]
  --> ⊢ Integrable (fun x => ∑ i, ∑ j < i, 1 / ‖x i - x j‖ - ∑ i, Vn (x i) + 408 / 4.228) (PM m3 n)
  exact ((integrable_finset_sum _ fun i _=>integrable_finset_sum _ fun j h=>repi (mem_Iio.1 h).ne').sub (integrable_finset_sum _ fun i _=>evi i Vni)).add (integrable_const _)
def Su {n} (f : (Fin n → Space) → ℝ) := ∀ x,f x≠0 → ∀ i,x i∈region
lemma Su.z {n f} (h : @Su n f) (x) (g : x∉Set.univ.pi fun _=>cube) : f x=0 ∧ fderiv ℝ f x=0 := by
  have : x∉tsupport f := fun k=>g (closure_minimal (t:=Set.univ.pi fun _=>cube) (fun x k i _=>regc (h x k i)) (isCompact_univ_pi fun _=>cubec).isClosed k)
  exact ⟨image_eq_zero_of_notMem_tsupport this,fderiv_of_notMem_tsupport ℝ this⟩
lemma Su.e {n f} (h : @Su n f) (up) : ∫ x,(kinetic (fun _=>1) f x+(Mo n up).potential x*f x^2) ∂PM m3 n=cc^n*(Mo n up).energy f := PMi fun x g=>by simp [kinetic,h.z x g]
lemma esm {n} (S : Particles n) (c : ℝ) (f) : S.energy (c•f)=c^2*S.energy f := by
  simp only [Particles.energy,←integral_const_mul];congr 1;ext x
  --> x : Fin n → Space
  --> ⊢ kinetic S.mass (c • f) x + S.potential x * (c • f) x ^ 2 = c ^ 2 * (kinetic S.mass f x + S.potential x * f x ^ 2)
  simp [kinetic,fderiv_const_smul_field,mul_pow,mul_add,mul_sum,mul_div_assoc,mul_left_comm]
lemma lower (H : Facts) {n k up} (ψ : Fin k → _) (st : ∀ a,(Mo n up).IsState (ψ a)) (or : ∀ a b,a≠b → ∫ x,ψ a x*ψ b x=0) : ∑ a,Real.exp (-10*((Mo n up).energy (ψ a)+(n*sh-C0)))≤Real.exp (-10*(mu+sh))^n*Real.exp (BB+0.002)^2 := by
  obtain ⟨c,hc⟩ : ∃ c : ℝ,cc^n*c^2=1 := ⟨√((cc:ℝ)^n)⁻¹,by have := cc0;rw [Real.sq_sqrt (by positivity)];/-> this : 0 < cc  ⊢ ↑cc ^ n * (↑cc ^ n)⁻¹ = 1 -/ field_simp⟩
  let F (a) : C(Fin n → Space,ℝ) := ⟨c•ψ a,(st a).1.continuous.const_smul c⟩
  have cd (a) : ContDiff ℝ 1 (F a) := ((st a).1.const_smul c).of_le (by simp)
  have su (a) : Su (F a) := fun x h=>(st a).2.2.1.2 x (right_ne_zero_of_mul h)
  have pa (a) : Pauli up (F a) := fun i j h g x=>by simp [F,(st a).2.2.1.1 i j h g x]
  have oF : Orthonormal ℝ fun a=>TL (PM m3 n) (F a) := orthonormal_iff_ite.2 fun a b=>by
    --> a b : Fin k  ⊢ ⟪(TL (PM m3 n)) (F a), (TL (PM m3 n)) (F b)⟫ = if a = b then 1 else 0
    rw [TLi,PMi fun x h=>by simp [(su a).z x h]]
    --> ⊢ ↑cc ^ n * ∫ (x : Fin n → Space), (F a) x * (F b) x = if a = b then 1 else 0
    simp only [F,ContinuousMap.coe_mk,Pi.smul_apply,smul_eq_mul,mul_mul_mul_comm c _ c,integral_const_mul]
    --> ⊢ ↑cc ^ n * (c * c * ∫ (a_1 : Fin n → Space), ψ a a_1 * ψ b a_1) = if a = b then 1 else 0
    rw [←mul_assoc,←sq,hc,one_mul];split_ifs with h
    --> h : a = b  ⊢ ∫ (a_1 : Fin n → Space), ψ a a_1 * ψ b a_1 = 1
    · simpa [h,sq] using (st b).2.2.2
    --> h : ¬a = b  ⊢ ∫ (a_1 : Fin n → Space), ψ a a_1 * ψ b a_1 = 0
    exact or a b h
  have n1 (a) : ⟪TL (PM m3 n) (F a),TL _ (F a)⟫=1 := by simp [oF.1 a]
  --> n1 : ∀ (a : Fin k), ⟪(TL (PM m3 n)) (F a), (TL (PM m3 n)) (F a)⟫ = 1
  have eF (a) : _=(Mo n up).energy (ψ a) := ((su a).e up).trans (by change _*Particles.energy _ (c•ψ a)=_;/-> a : Fin k  ⊢ ↑cc ^ n * (Mo n up).energy (c • ψ a) = (Mo n up).energy (ψ a) -/ rw [esm,←mul_assoc,hc,one_mul])
  --> eF : ∀ (a : Fin k), ∫ (x : Fin n → Space), kinetic (fun x => 1) (⇑(F a)) x + (Mo n up).potential x * (F a) x ^ 2 ∂PM m3 n = (Mo n up).energy (ψ a)
  clear_value F
  let S (a i x) : SS := ⟨⟨fun y=>F a (update x i y),by fun_prop⟩,(cd a).comp (contDiff_update 1 x i),fun y h=>by simpa using su a _ h i⟩
  let D (a i x) := ∑ k,fderiv ℝ (F a) x (Pi.single i (e3 k))^2
  have Di (a i) : Integrable (D a i) (PM m3 n) := by have := (cd a).continuous_fderiv one_ne_zero;/-> this : Continuous (fderiv ℝ ⇑(F a)) -/ exact cint
  have gs (a i x y) : gr (S a i x).1 y=D a i (update x i y) := by
    have : HasFDerivAt (S a i x).1 _ y := ((cd a).differentiable one_ne_zero _).hasFDerivAt.comp y (hasFDerivAt_update x (i:=i) y)
    --> this : HasFDerivAt (⇑↑(S a i x)) (fderiv ℝ (⇑(F a)) (update x i y) ∘SL ContinuousLinearMap.pi (Pi.single i (ContinuousLinearMap.id ℝ Space))) y
    simp only [gr,this.fderiv,ContinuousLinearMap.comp_apply];refine sum_congr rfl fun k _=>?_
    --> ψ : Fin k✝ → (Fin n → Space) → ℝ;  st : ∀ (a : Fin k✝), (Mo n up).IsState (ψ a)
    --> or : ∀ (a b : Fin k✝), a ≠ b → ∫ (x : Fin n → Space), ψ a x * ψ b x = 0
    --> F : Fin k✝ → C(Fin n → Space, ℝ);  cd : ∀ (a : Fin k✝), ContDiff ℝ 1 ⇑(F a)
    --> su : ∀ (a : Fin k✝), Su ⇑(F a);  pa : ∀ (a : Fin k✝), Pauli up ⇑(F a)
    --> n1 : ∀ (a : Fin k✝), ⟪(TL (PM m3 n)) (F a), (TL (PM m3 n)) (F a)⟫ = 1;  eF : ∀ (a : Fin k✝), …
    --> S : Fin k✝ → Fin n → (Fin n → Space) → ↥SS;  D : Fin k✝ → Fin n → (Fin n → Space) → ℝ
    --> Di : ∀ (a : Fin k✝) (i : Fin n), Integrable (D a i) (PM m3 n);  a : Fin k✝;  k : Fin 3;  x✝ : k ∈ univ
    --> ⊢ (fderiv ℝ (⇑(F a)) (update x i y)) ((ContinuousLinearMap.pi (Pi.single i (ContinuousLinearMap.id ℝ Space))) (e3 k)) ^ 2 = (fderiv ℝ (⇑(F a)) (update x i y)) (Pi.single i (e3 k)) ^ 2
    congr 2;funext j;/-> j : Fin n  ⊢ (ContinuousLinearMap.pi (Pi.single i (ContinuousLinearMap.id ℝ Space))) (e3 k) j = Pi.single i (e3 k) j -/ by_cases h : j=i <;> simp [h]
  have qi (a i) := upd i (F:=fun x=>1/2*D a i x+VV (x i)*F a x^2) (((Di a i).const_mul _).add (imul (evi i VVi)))
  --> qi : ∀ (a : Fin k) (i : Fin n), Integrable (fun x => ∫ (y : Space), 1 / 2 * D a i (update x i y) + VV (update x i y i) * (F a) (update x i y) ^ 2 ∂m3) (PM m3 n) ∧ ∫ (x : Fin n → Space), 1 / 2 * D a i x + VV (x i) * (F a) x ^ 2 ∂PM m3 n = ∫ (x : Fin n → Space), ∫ (y : Space), 1 / 2 * D a i (update x i y) + VV (update x i y i) * (F a) (update x i y) ^ 2 ∂m3 ∂PM m3 n
  have qs (a i x) : qq (S a i x) (S a i x)=∫ y,(1/2*D a i (update x i y)+VV y*F a (update x i y)^2) ∂m3 := by simp only [qqe,gs];/-> ⊢ ∫ (x_1 : Space), 1 / 2 * D a i (update x i x_1) + VV x_1 * ↑(S a i x) x_1 ^ 2 ∂m3 = … -/ rfl
  simp only [update_self,←qs] at qi
  --> qi : ∀ (a : Fin k) (i : Fin n), Integrable (fun x => (qq (S a i x)) (S a i x)) (PM m3 n) ∧ … = ∫ (x : Fin n → Space), (qq (S a i x)) (S a i x) ∂PM m3 n
  have En (a) : ∑ i,∫ x,qq (S a i x) (S a i x) ∂PM m3 n≤(Mo n up).energy (ψ a)+(n*sh-C0) := by
    have i1 (i) (_ : i∈univ) := ((Di a i).const_mul (1/2)).fun_add (imul (g:=(F a ·^2)) (evi i VVi))
    --> i1 : ∀ i ∈ univ, Integrable (fun i_1 => 1 / 2 * D a i i_1 + VV (i_1 i) * (F a) i_1 ^ 2) (PM m3 n)
    have := (cd a).continuous_fderiv one_ne_zero
    --> this : Continuous (fderiv ℝ ⇑(F a))
    have i2 := (cint (f:=kinetic (fun _=>1) (F a)) (by unfold kinetic;fun_prop)).fun_add (imul (g:=(F a ·^2)) (poti up))
    --> i2 : Integrable (fun i => kinetic (fun x => 1) (⇑(F a)) i + (Mo n up).potential i * (F a) i ^ 2) (PM m3 n)
    rw [←sum_congr rfl fun i _=>(qi a i).2,←integral_finset_sum _ i1,←eF,show n*sh-C0=∫ x,(n*sh-C0)*(F a x*F a x) ∂PM m3 n by rw [integral_const_mul,←TLi,n1,mul_one],←integral_add i2 cint]
    --> ⊢ ∫ (a_1 : Fin n → Space), ∑ i, (1 / 2 * D a i a_1 + VV (a_1 i) * (F a) a_1 ^ 2) ∂PM m3 n ≤ ∫ (a_1 : Fin n → Space), kinetic (fun x => 1) (⇑(F a)) a_1 + (Mo n up).potential a_1 * (F a) a_1 ^ 2 + (↑n * sh - C0) * ((F a) a_1 * (F a) a_1) ∂PM m3 n
    refine integral_mono_ae (integrable_finset_sum _ i1) (i2.fun_add cint) ?_
    --> ⊢ (fun a_1 => …) ≤ᵐ[PM m3 n] fun a_1 => …
    have : ∀ᵐ x ∂PM m3 n,∀ i j,i≠j → x i≠x j := by
      simp only [ae_all_iff];intro i j h
      --> i j : Fin n;  h : i ≠ j  ⊢ ∀ᵐ (a : Fin n → Space) ∂PM m3 n, a i ≠ a j
      refine (mp2 h).quasiMeasurePreserving.ae (p:=fun p=>p.1≠p.2) ((Measure.ae_prod_iff_ae_ae (isOpen_ne_fun continuous_fst continuous_snd).measurableSet).2 (.of_forall fun x=>?_))
      --> x : Space  ⊢ ∀ᵐ (y : Space) ∂m3, (x, y).1 ≠ (x, y).2
      rw [m3e];/-> ⊢ ∀ᵐ (y : Space) ∂cc • volume.restrict cube, (x, y).1 ≠ (x, y).2 -/ exact Measure.ae_smul_measure (ae_restrict_of_ae ((volume.ae_ne x).mono fun _=>Ne.symm)) _
    filter_upwards [this] with x hx
    --> x : Fin n → Space;  hx : ∀ (i j : Fin n), i ≠ j → x i ≠ x j
    --> ⊢ ∑ i, (1 / 2 * D a i x + VV (x i) * (F a) x ^ 2) ≤ kinetic (fun x => 1) (⇑(F a)) x + (Mo n up).potential x * (F a) x ^ 2 + (↑n * sh - C0) * ((F a) x * (F a) x)
    have ke : ∑ i,1/2*D a i x=kinetic (fun _=>1) (F a) x := by simp [kinetic,D,mul_sum,div_eq_inv_mul]
    --> ke : ∑ i, 1 / 2 * D a i x = kinetic (fun x => 1) (⇑(F a)) x
    rw [sum_add_distrib,ke,←sum_mul]
    --> ⊢ kinetic (fun x => 1) (⇑(F a)) x + (∑ i, VV (x i)) * (F a) x ^ 2 ≤ …
    by_cases z : F a x=0
    --> z : (F a) x = 0
    · simp [z]
    --> z : ¬(F a) x = 0
    have := mul_le_mul_of_nonneg_left (ons H x (su a x z) hx) (sq_nonneg (F a x))
    --> this : (F a) x ^ 2 * (∑ i, Vc (x i) - (∑ k ∈ range 25, w k * DD k) / 2) ≤ (F a) x ^ 2 * ∑ i, ∑ j < i, 1 / ‖x i - x j‖
    simp only [VV,pote,C0,sum_add_distrib,sum_sub_distrib,sum_const,card_fin,nsmul_eq_mul];/-> ⊢ kinetic (fun x => 1) (⇑(F a)) x + (∑ x_1, Vc (x x_1) - ∑ x_1, Vn (x x_1) + ↑n * sh) * (F a) x ^ 2 ≤ kinetic (fun x => 1) (⇑(F a)) x + (∑ i, ∑ j < i, 1 / ‖x i - x j‖ - ∑ x_1, Vn (x x_1) + 408 / 4.228) * (F a) x ^ 2 + (↑n * sh - (408 / 4.228 - (∑ k ∈ range 25, w k * DD k) / 2)) * ((F a) x * (F a) x) -/ linarith
  let d (a) := ∑ i,∫ x,D a i x ∂PM m3 n
  have lim : Filter.Tendsto (fun M : ℕ=>(∑ a,d a)/(0.394*M^2)) .atTop (nhds 0) := tendsto_const_nhds.div_atTop (((Filter.tendsto_pow_atTop two_ne_zero).comp tendsto_natCast_atTop_atTop).const_mul_atTop (by norm_num))
  rw [←sub_nonpos];refine ge_of_tendsto lim ((Filter.eventually_gt_atTop 0).mono fun M hM=>?_)
  --> M : ℕ;  hM : 0 < M  ⊢ … - … ≤ (∑ a, d a) / (0.394 * ↑M ^ 2)
  obtain ⟨Λ,hΛ⟩ := ladder H (Fin 3 → IM M)
  --> Λ : ℝ
  --> hΛ : ∀ (l : (Fin 3 → IM M) → ℝ), (∀ E ≤ Λ, ∀ (m : ℕ), Cnt qq TS E m → #{j | l j < E} ≤ m) → ∑ j, FF (l j - sh) ≤ BB + 2e-3
  obtain ⟨U,l,o,pr,l0,lq,ct⟩ := spec qq TS (fun f g=>by simp only [qqa,mul_comm]) (fun f=>by
    --> f : ↥SS  ⊢ ⟪TS f, TS f⟫ ≤ (qq f) f
    obtain ⟨κ,_,l,a,b⟩ := cntk H (Nat.succ_pos _)
    --> κ : Type;  w✝ : Fintype κ;  l : κ → ↥SS →ₗ[ℝ] ℝ;  a : Fintype.card κ ≤ ct 0
    --> b : ∀ (f : ↥SS), (∀ (k : κ), (l k) f = 0) → (en 0 + sh) * ⟪TS f, TS f⟫ ≤ (qq f) f
    rw [H.2.2.2.2.2.2.2.2.1.2.1,Nat.le_zero,Fintype.card_eq_zero_iff] at a
    --> a : IsEmpty κ
    simpa [sh] using b f a.elim) _ (bxo M) Λ
  --> U : (Fin 3 → IM M) → (Fin 3 → IM M) → ℝ;  l : (Fin 3 → IM M) → ℝ
  --> o : Orthonormal ℝ fun j => ∑ i, U j i • (TL m3) (bx M i)
  --> pr : ∀ (h : ↥(Lp ℝ 2 m3)), ∑ j, ⟪∑ i, U j i • (TL m3) (bx M i), h⟫ ^ 2 = ∑ j, ⟪(TL m3) (bx M j), h⟫ ^ 2
  --> l0 : ∀ (j : Fin 3 → IM M), 0 ≤ l j
  --> lq : ∀ (f : ↥SS), ∑ j, l j * ⟪∑ i, U j i • (TL m3) (bx M i), TS f⟫ ^ 2 ≤ (qq f) f
  --> ct : ∀ E ≤ Λ, ∀ (m : ℕ), Cnt qq TS E m → #{j | l j < E} ≤ m
  obtain ⟨e,he⟩ : ∃ e : _ → C(Space,ℝ),∀ j,∑ i,U j i•TL m3 (bx M i)=TL m3 (e j) := ⟨fun j=>∑ i,U j i•bx M i,by simp⟩
  --> e : (Fin 3 → IM M) → C(Space, ℝ)
  --> he : ∀ (j : Fin 3 → IM M), ∑ i, U j i • (TL m3) (bx M i) = (TL m3) (e j)
  simp only [he] at o pr lq
  --> o : Orthonormal ℝ fun j => (TL m3) (e j)
  --> pr : ∀ (h : ↥(Lp ℝ 2 m3)), ∑ x, ⟪(TL m3) (e x), h⟫ ^ 2 = ∑ x, ⟪(TL m3) (bx M x), h⟫ ^ 2
  --> lq : ∀ (f : ↥SS), ∑ x, l x * ⟪(TL m3) (e x), TS f⟫ ^ 2 ≤ (qq f) f
  have J (a) := (jens (fun I=>⟪TL (PM m3 n) (ten e I),TL _ (F a)⟫^2) (fun I=>∑ i,l (I i)) _ (fun _=>sq_nonneg _) ((bes (teno o) _).trans (n1 a).le) (le_trans (by
    --> a : Fin k
    --> ⊢ ∑ i, (∑ i_1, l (i i_1)) * ⟪(TL (PM m3 n)) (ten e i), (TL (PM m3 n)) (F a)⟫ ^ 2 ≤ ∑ i, ∫ (x : Fin n → Space), (qq (S a i x)) (S a i x) ∂PM m3 n
    simp only [sum_mul];rw [sum_comm]
    --> ⊢ ∑ y, ∑ x, l (x y) * ⟪(TL (PM m3 n)) (ten e x), (TL (PM m3 n)) (F a)⟫ ^ 2 ≤ …
    exact sum_le_sum fun i _=>(tenb o i _ l l0).trans (integral_mono cint (qi a i).1 fun x=>lq (S a i x))) (En a)))
  --> J : ∀ (a : Fin k), Real.exp (-10 * ((Mo n up).energy (ψ a) + (↑n * sh - C0))) ≤ ∑ i, ⟪(TL (PM m3 n)) (ten e i), (TL (PM m3 n)) (F a)⟫ ^ 2 * Real.exp (-10 * ∑ i_1, l (i i_1)) + (1 - ∑ i, ⟪(TL (PM m3 n)) (ten e i), (TL (PM m3 n)) (F a)⟫ ^ 2)
  have T (a) := tenu o (F a) (fun i x=>D a i x/(0.394*M^2)) (fun i=>(Di a i).div_const _) fun i x=>by
    --> a : Fin k;  i : Fin n;  x : Fin n → Space
    --> ⊢ ⟪(Sl m3 i x) (F a), (Sl m3 i x) (F a)⟫ - ∑ j, ⟪(TL m3) (e j), (Sl m3 i x) (F a)⟫ ^ 2 ≤ ∫ (y : Space), D a i (update x i y) / (0.394 * ↑M ^ 2) ∂m3
    rw [pr];simp only [←gs];/-> ⊢ … - ∑ x_1, ⟪(TL m3) (bx M x_1), (Sl m3 i x) (F a)⟫ ^ 2 ≤ ∫ (y : Space), gr (⇑↑(S a i x)) y / (0.394 * ↑M ^ 2) ∂m3 -/ exact poin M hM (S a i x)
  --> T : ∀ (a : Fin k), ⟪(TL (PM m3 n)) (F a), (TL (PM m3 n)) (F a)⟫ - ∑ I, ⟪(TL (PM m3 n)) (ten e I), (TL (PM m3 n)) (F a)⟫ ^ 2 ≤ ∑ i, ∫ (x : Fin n → Space), D a i x / (0.394 * ↑M ^ 2) ∂PM m3 n
  simp only [n1,integral_div,←sum_div] at T
  --> T : ∀ (a : Fin k), 1 - … ≤ (∑ i, ∫ (a_1 : Fin n → Space), D a i a_1 ∂PM m3 n) / (0.394 * ↑M ^ 2)
  rw [sub_le_iff_le_add'];refine (sum_le_sum fun a _=>(J a).trans (add_le_add le_rfl (T a))).trans ?_
  --> ⊢ ∑ i, (∑ i_1, ⟪(TL (PM m3 n)) (ten e i_1), (TL (PM m3 n)) (F i)⟫ ^ 2 * Real.exp (-10 * ∑ i, l (i_1 i)) + (∑ i_1, ∫ (a : Fin n → Space), D i i_1 a ∂PM m3 n) / (0.394 * ↑M ^ 2)) ≤ … + (∑ a, d a) / (0.394 * ↑M ^ 2)
  rw [sum_add_distrib,←sum_div];refine add_le_add ?_ le_rfl
  --> ⊢ ∑ x, ∑ i, ⟪(TL (PM m3 n)) (ten e i), (TL (PM m3 n)) (F x)⟫ ^ 2 * Real.exp (-10 * ∑ i_1, l (i i_1)) ≤ …
  have fe := fermi o F oF pa (fun j=>Real.exp (10*(mu-(l j-sh)))) fun _=>by positivity
  --> fe : ∑ I, (∑ a, ⟪(TL (PM m3 n)) (ten e I), (TL (PM m3 n)) (F a)⟫ ^ 2) * ∏ i, Real.exp (10 * (mu - (l (I i) - sh))) ≤ (∏ j, (1 + Real.exp (10 * (mu - (l j - sh))))) ^ 2
  refine le_trans (le_of_eq ?_) (mul_le_mul_of_nonneg_left (fe.trans ?_) (by positivity))
  --> ⊢ … = Real.exp (-10 * (mu + sh)) ^ n * ∑ I, (∑ a, ⟪(TL (PM m3 n)) (ten e I), (TL (PM m3 n)) (F a)⟫ ^ 2) * ∏ i, Real.exp (10 * (mu - (l (I i) - sh)))
  · rw [sum_comm,mul_sum];refine sum_congr rfl fun I _=>?_
    --> I : Fin n → Fin 3 → IM M;  x✝ : I ∈ univ
    --> ⊢ ∑ x, ⟪(TL (PM m3 n)) (ten e I), (TL (PM m3 n)) (F x)⟫ ^ 2 * Real.exp (-10 * ∑ i, l (I i)) = Real.exp (-10 * (mu + sh)) ^ n * (… * …)
    rw [←sum_mul,mul_left_comm,←Real.exp_nat_mul,←Real.exp_sum,←Real.exp_add];congr 2
    --> ⊢ -10 * ∑ i, l (I i) = ↑n * (-10 * (mu + sh)) + ∑ x, 10 * (mu - (l (I x) - sh))
    simp [←mul_sum];/-> ⊢ -(10 * ∑ i, l (I i)) = -(↑n * (10 * (mu + sh))) + 10 * (↑n * mu - (∑ i, l (I i) - ↑n * sh)) -/ ring
  --> ⊢ (∏ j, (1 + Real.exp (10 * (mu - (l j - sh))))) ^ 2 ≤ Real.exp (BB + 2e-3) ^ 2
  · gcongr;refine le_trans (le_of_eq ?_) (Real.exp_le_exp.2 (hΛ l ct))
    --> ⊢ ∏ j, (1 + Real.exp (10 * (mu - (l j - sh)))) = Real.exp (∑ j, FF (l j - sh))
    rw [Real.exp_sum];/-> ⊢ ∏ j, (1 + Real.exp (10 * (mu - (l j - sh)))) = ∏ x, Real.exp (FF (l x - sh)) -/ exact prod_congr rfl fun j _=>(Real.exp_log (by positivity)).symm
lemma final (H : Facts) {U f} (h : (Mo 41 23).IsState f) (g : (Mo 41 23).energy f<U) : C0+41*mu-0.2*(BB+0.002)-0.1*Real.log 42≤quantity ∧ quantity<U := by
  let B := Real.exp (2*(BB+0.002)-10*(C0+41*mu))
  have b (up) : B∈upperBounds {Z | ∃ (n : ℕ) (ψ : Fin n → (Fin 41 → Space) → ℝ),(∀ a,(Mo 41 up).IsState (ψ a)) ∧ (∀ a b,a≠b → ∫ x,ψ a x*ψ b x=0) ∧ Z=∑ a,Real.exp (-(Mo 41 up).energy (ψ a)/0.1)} := by
    rintro _ ⟨n,ψ,a,b,rfl⟩
    --> n : ℕ;  ψ : Fin n → (Fin 41 → Space) → ℝ;  a : ∀ (a : Fin n), (Mo 41 up).IsState (ψ a)
    --> b : ∀ (a b : Fin n), a ≠ b → ∫ (x : Fin 41 → Space), ψ a x * ψ b x = 0
    --> ⊢ ∑ a, Real.exp (-(Mo 41 up).energy (ψ a) / 0.1) ≤ B
    have := mul_le_mul_of_nonneg_left (lower H ψ a b) (Real.exp_pos (10*(41*sh-C0))).le
    --> this : Real.exp (10 * (41 * sh - C0)) * ∑ a, Real.exp (-10 * ((Mo 41 up).energy (ψ a) + (↑41 * sh - C0))) ≤ Real.exp (10 * (41 * sh - C0)) * (Real.exp (-10 * (mu + sh)) ^ 41 * Real.exp (BB + 2e-3) ^ 2)
    simp only [mul_sum,←Real.exp_nat_mul,←Real.exp_add] at this
    --> this : ∑ x, Real.exp (10 * (41 * sh - C0) + -10 * ((Mo 41 up).energy (ψ x) + (↑41 * sh - C0))) ≤ Real.exp (10 * (41 * sh - C0) + (↑41 * (-10 * (mu + sh)) + ↑2 * (BB + 2e-3)))
    exact (sum_congr rfl fun a _=>congrArg Real.exp (by push_cast;ring)).trans_le (this.trans_eq (congrArg Real.exp (by push_cast;/-> ⊢ 10 * (41 * sh - C0) + (41 * (-10 * (mu + sh)) + 2 * (BB + 2e-3)) = 2 * (BB + 2e-3) - 10 * (C0 + 41 * mu) -/ ring)))
  have u : ∑ up∈range 42,(Mo 41 up).partitionFunction 0.1≤42*B := (sum_le_sum fun up _=>Real.sSup_le (b up) (Real.exp_pos _).le).trans (by simp)
  have l : Real.exp (-(Mo 41 23).energy f/0.1)≤∑ up∈range 42,(Mo 41 up).partitionFunction 0.1 := by
    refine le_trans ?_ (single_le_sum (a:=23) (fun up _=>Real.sSup_nonneg (by rintro _ ⟨_,_,_,_,rfl⟩;positivity)) (by simp))
    --> ⊢ … ≤ sSup {Z | ∃ n ψ, (∀ (a : Fin n), (Mo 41 23).IsState (ψ a)) ∧ (∀ (a b : Fin n), a ≠ b → ∫ (x : Fin 41 → Space), ψ a x * ψ b x = 0) ∧ Z = ∑ a, Real.exp (-(Mo 41 23).energy (ψ a) / 0.1)}
    exact le_csSup ⟨B,b 23⟩ ⟨1,fun _=>f,fun _=>h,fun a b h=>absurd (Subsingleton.elim a b) h,by simp⟩
  have u := Real.log_le_log ((Real.exp_pos _).trans_le l) u
  --> u : Real.log (∑ up ∈ range 42, (Mo 41 up).partitionFunction 0.1) ≤ Real.log (42 * B)
  have l := Real.log_le_log (Real.exp_pos _) l
  --> l : Real.log (Real.exp (-(Mo 41 23).energy f / 0.1)) ≤ Real.log (∑ up ∈ range 42, (Mo 41 up).partitionFunction 0.1)
  rw [Real.log_mul (by norm_num) (Real.exp_pos _).ne'] at u
  --> u : … ≤ Real.log 42 + Real.log (Real.exp (2 * (BB + 2e-3) - 10 * (C0 + 41 * mu)))
  rw [Real.log_exp] at u l
  --> u : … ≤ Real.log 42 + …
  --> l : -(Mo 41 23).energy f / 0.1 ≤ Real.log (∑ up ∈ range 42, (Mo 41 up).partitionFunction 0.1)
  rw [div_le_iff₀ (by norm_num)] at l
  --> l : -(Mo 41 23).energy f ≤ Real.log (∑ up ∈ range 42, (Mo 41 up).partitionFunction 0.1) * 0.1
  unfold quantity;/-> ⊢ … ≤ -0.1 * Real.log (∑ up ∈ range 42, ((molecule 41 up nuclei).confine region).partitionFunction 0.1) ∧ -0.1 * Real.log (∑ up ∈ range 42, ((molecule 41 up nuclei).confine region).partitionFunction 0.1) < U -/ constructor <;> linarith
end
noncomputable section
open Finset Function
section
variable {n : ℕ}
lemma peel (g : Fin n → Space → ℝ) (hg : ∀ k,Continuous (g k)) {F : (Fin n → Space) → ℝ} (h : Integrable F (PM m3 n)) (s : Finset (Fin n)) (u : ∀ k∈s,∀ x y,F (update x k y)=F x) : ∫ x,F x*∏ k∈s,g k (x k) ∂PM m3 n=(∫ x,F x ∂PM m3 n)*∏ k∈s,∫ y,g k y ∂m3 := by
  induction s using Finset.induction_on with
  --> u : ∀ k ∈ ∅, ∀ (x : Fin n → Space) (y : Space), F (update x k y) = F x
  --> ⊢ ∫ (x : Fin n → Space), F x * ∏ k ∈ ∅, g k (x k) ∂PM m3 n = … * ∏ k ∈ ∅, ∫ (y : Space), g k y ∂m3
  | empty => simp
  | insert a s ha ih =>
    --> a : Fin n;  ha : a ∉ s
    --> ih : (∀ k ∈ s, ∀ (x : Fin n → Space) (y : Space), F (update x k y) = F x) → ∫ (x : Fin n → Space), F x * ∏ k ∈ s, g k (x k) ∂PM m3 n = (∫ (x : Fin n → Space), F x ∂PM m3 n) * ∏ k ∈ s, ∫ (y : Space), g k y ∂m3
    --> u : ∀ k ∈ insert a s, ∀ (x : Fin n → Space) (y : Space), F (update x k y) = F x
    --> ⊢ ∫ (x : Fin n → Space), F x * ∏ k ∈ insert a s, g k (x k) ∂PM m3 n = … * ∏ k ∈ insert a s, ∫ (y : Space), g k y ∂m3
    rw [(upd a (imul h)).2]
    --> ⊢ ∫ (x : Fin n → Space), ∫ (y : Space), F (update x a y) * ∏ k ∈ insert a s, g k (update x a y k) ∂m3 ∂PM m3 n = …
    have e (x : Fin n → Space) (y) : F (update x a y)*∏ k∈insert a s,g k (update x a y k)=(F x*∏ k∈s,g k (x k))*g a y := by
      rw [u a (by simp),prod_insert ha,update_self,prod_congr rfl (g:=fun k=>g k (x k)) fun k hk=>by rw [update_of_ne (ne_of_mem_of_not_mem hk ha)]];/-> ⊢ F x * (g a y * ∏ k ∈ s, g k (x k)) = (F x * ∏ k ∈ s, g k (x k)) * g a y -/ ring
    simp only [e,integral_const_mul]
    --> ⊢ ∫ (x : Fin n → Space), (F x * ∏ k ∈ s, g k (x k)) * ∫ (a_1 : Space), g a a_1 ∂m3 ∂PM m3 n = …
    rw [integral_mul_const,ih fun k hk=>u k (by simp [hk]),prod_insert ha];/-> ⊢ (… * ∏ k ∈ s, ∫ (y : Space), g k y ∂m3) * ∫ (a_1 : Space), g a a_1 ∂m3 = (∫ (x : Fin n → Space), F x ∂PM m3 n) * ((∫ (y : Space), g a y ∂m3) * ∏ x ∈ s, ∫ (y : Space), g x y ∂m3) -/ ring
def GP (n up : ℕ) : Finset (Equiv.Perm (Fin n)) := {s | ∀ i,(s i).val<up ↔ i.val<up}
lemma GPm {up} {s} : s∈GP n up ↔ ∀ i,(s i).val<up ↔ i.val<up := by simp [GP]
def sn (s : Equiv.Perm (Fin n)) : ℝ := (s.sign:ℤ)
lemma sn2 (s) : @sn n s*sn s=1 := by rcases Int.units_eq_one_or s.sign with h|h <;> simp [sn,h]
lemma snw (s) {i j : Fin n} (h : i≠j) : sn (s*Equiv.swap i j)= -sn s := by simp [sn,h]
lemma GPw {up s} {i j : Fin n} (h : i.val<up ↔ j.val<up) (g : s∈GP n up) : s*Equiv.swap i j∈GP n up := by
  rw [GPm] at *;intro k;rw [Equiv.Perm.mul_apply,g,Equiv.swap_apply_def];split_ifs <;> simp_all
lemma sqi {ι : Type} (s : Finset ι) (c : ι → ℝ) (A : ι → (Fin n → Space) → ℝ) {V} (h : Integrable V (PM m3 n)) (k : ∀ a,Continuous (A a)) : ∫ x,V x*(∑ a∈s,c a*A a x)^2 ∂PM m3 n=∑ a∈s,∑ b∈s,c a*c b*∫ x,V x*(A a x*A b x) ∂PM m3 n := by
  simp only [←integral_const_mul];rw [←sum_product',←integral_finset_sum _ fun _ _=>(imul h).const_mul _]
  --> ⊢ … = ∫ (a : Fin n → Space), ∑ i ∈ s ×ˢ s, c i.1 * c i.2 * (V a * (A i.1 a * A i.2 a)) ∂PM m3 n
  congr 1;ext x;rw [sq,sum_mul_sum,←sum_product',mul_sum];/-> x : Fin n → Space  ⊢ ∑ i ∈ s ×ˢ s, V x * (c i.1 * A i.1 x * (c i.2 * A i.2 x)) = ∑ i ∈ s ×ˢ s, c i.1 * c i.2 * (V x * (A i.1 x * A i.2 x)) -/ exact sum_congr rfl fun _ _=>by ring
def Sd (up) (f : Fin n → Space → ℝ) (x : Fin n → Space) := ∑ s∈GP n up,sn s*∏ i,f (s i) (x i)
lemma Sdp (up f) : Pauli up (@Sd n up f) := by
  intro i j h g x
  --> i j : Fin n;  h : i ≠ j;  g : ↑i < up ↔ ↑j < up;  x : Fin n → Space
  --> ⊢ Sd up f (x ∘ ⇑(Equiv.swap i j)) = -Sd up f x
  rw [Sd,Sd,←sum_neg_distrib]
  --> ⊢ ∑ s ∈ GP n up, sn s * ∏ i_1, f (s i_1) ((x ∘ ⇑(Equiv.swap i j)) i_1) = ∑ x_1 ∈ GP n up, -(sn x_1 * ∏ i, f (x_1 i) (x i))
  refine sum_equiv (Equiv.mulRight (Equiv.swap i j)) (fun s=>⟨GPw g,fun k=>by simpa using GPw g k⟩) fun s _=>?_
  --> s : Equiv.Perm (Fin n);  x✝ : s ∈ GP n up
  --> ⊢ … = -(sn ((Equiv.mulRight (Equiv.swap i j)) s) * ∏ i_1, f (((Equiv.mulRight (Equiv.swap i j)) s) i_1) (x i_1))
  rw [←Equiv.prod_comp (Equiv.swap i j)];/-> ⊢ sn s * ∏ i_1, f (s ((Equiv.swap i j) i_1)) ((x ∘ ⇑(Equiv.swap i j)) ((Equiv.swap i j) i_1)) = … -/ simp [snw s h]
lemma Sde (up f x) (i : Fin n) : Sd up f x=∑ s∈GP n up,sn s*(f (s i) (x i)*∏ k∈univ.erase i,f (s k) (x k)) := sum_congr rfl fun s _=>by rw [←mul_prod_erase _ _ (mem_univ i)]
lemma c2i : Integrable (fun p : Space×Space=>1/‖p.1-p.2‖) (m3.prod m3) := by
  simp only [one_div,m3e,ENNReal.smul_def,Measure.prod_smul_left,Measure.prod_smul_right,Measure.prod_restrict]
  --> ⊢ Integrable (fun p => ‖p.1 - p.2‖⁻¹) (↑cc • ↑cc • (volume.prod volume).restrict (cube ×ˢ cube))
  exact (Integrable.smul_measure (c2l.integrableOn_isCompact (cubec.prod cubec)) (by simp)).smul_measure (by simp)
instance {X : Type} [TopologicalSpace X] [MeasurableSpace X] (μ : Measure X) [CS μ] : CS (μ.prod μ) where
  k := by
    --> ⊢ ∃ K, IsCompact K ∧ ∀ᵐ (x : X × X) ∂μ.prod μ, x ∈ K
    obtain ⟨K,a,b⟩ := CS.k (μ:=μ)
    --> K : Set X;  a : IsCompact K;  b : ∀ᵐ (x : X) ∂μ, x ∈ K
    exact ⟨K×ˢK,a.prod a,(Measure.quasiMeasurePreserving_fst.ae b).and (Measure.quasiMeasurePreserving_snd.ae b)⟩
def Cb (f : Space → Space → ℝ) := ∫ p,1/‖p.1-p.2‖*f p.1 p.2 ∂m3.prod m3
lemma repj (i j : Fin n) : Integrable (fun x=>1/‖x i-x j‖) (PM m3 n) := by
  by_cases h : i=j
  --> h : i = j
  · simp [h]
  --> h : ¬i = j
  · exact repi h
lemma peq {s t : Equiv.Perm (Fin n)} (i) (h : ∀ k,k≠i → s k=t k) : t=s := by
  obtain ⟨j,e⟩ := s.surjective (t i)
  have := t.injective (a₁:=j) (a₂:=i)
  apply Equiv.ext;grind
def EN (up) (F : (Fin n → Space) → ℝ) := (∫ x,kinetic (fun _=>1) F x ∂PM m3 n)+∫ x,(Mo n up).potential x*F x^2 ∂PM m3 n
def W2 (up) (f : Fin n → Space → ℝ) (a b : Fin n) := Cb (fun x y=>(f a x*f a x)*(f b y*f b y))-if (a.val<up ↔ b.val<up) then Cb (fun x y=>(f a x*f a y)*(f b x*f b y)) else 0
section
variable {up : ℕ} {f : Fin n → Space → ℝ} (c : ∀ a,Continuous (f a)) (o : ∀ a b : Fin n,(a.val<up ↔ b.val<up) → ∫ x,f a x*f b x ∂m3=if a=b then 1 else 0)
include c o
lemma ovl {s t} (a : s∈GP n up) (b : t∈GP n up) (S : Finset (Fin n)) : ∏ k∈S,∫ y,f (s k) y*f (t k) y ∂m3=if ∀ k∈S,s k=t k then 1 else 0 := by
  simp only [fun k=>o _ _ ((GPm.1 a k).trans (GPm.1 b k).symm),prod_boole]
  --> ⊢ (if ∀ i ∈ S, s i = t i then 1 else 0) = if ∀ k ∈ S, s k = t k then 1 else 0
  try congr
lemma oneb (i : Fin n) {V} (h : Integrable V m3) (d : Fin n → Space → ℝ) (cd : ∀ a,Continuous (d a)) : ∫ x,V (x i)*(∑ s∈GP n up,sn s*(d (s i) (x i)*∏ k∈univ.erase i,f (s k) (x k)))^2 ∂PM m3 n=∑ s∈GP n up,∫ y,V y*d (s i) y^2 ∂m3 := by
  rw [sqi _ _ _ (evi i h) (by intro;fun_prop)];refine sum_congr rfl fun s hs=>?_
  --> s : Equiv.Perm (Fin n);  hs : s ∈ GP n up
  --> ⊢ ∑ b ∈ GP n up, sn s * sn b * ∫ (x : Fin n → Space), V (x i) * (… * (d (b i) (x i) * ∏ k ∈ univ.erase i, f (b k) (x k))) ∂PM m3 n = …
  have e (t) (ht : t∈GP n up) := peel (fun k y=>f (s k) y*f (t k) y) (by intro;fun_prop) (evi i (imul h (g:=fun y=>d (s i) y*d (t i) y))) (univ.erase i) (fun k hk x y=>by simp [(ne_of_mem_erase hk).symm])
  --> e : ∀ t ∈ GP n up, ∫ (x : Fin n → Space), V (x i) * (d (s i) (x i) * d (t i) (x i)) * ∏ k ∈ univ.erase i, f (s k) (x k) * f (t k) (x k) ∂PM m3 n = (∫ (x : Fin n → Space), V (x i) * (d (s i) (x i) * d (t i) (x i)) ∂PM m3 n) * ∏ k ∈ univ.erase i, ∫ (y : Space), f (s k) y * f (t k) y ∂m3
  rw [sum_congr rfl (g:=fun t=>if t=s then ∫ x,V (x i)*d (s i) (x i)^2 ∂PM m3 n else 0)]
  --> ⊢ (∑ t ∈ GP n up, if t = s then ∫ (x : Fin n → Space), V (x i) * d (s i) (x i) ^ 2 ∂PM m3 n else 0) = …
  · rw [sum_ite_eq',if_pos hs];/-> ⊢ ∫ (x : Fin n → Space), V (x i) * d (s i) (x i) ^ 2 ∂PM m3 n = ∫ (y : Space), V y * d (s i) y ^ 2 ∂m3 -/ exact integral_comp_eval (μ:=fun _=>m3) (imul h (g:=fun y=>d (s i) y^2)).1
  --> ⊢ ∀ x ∈ GP n up, sn s * sn x * ∫ (x_1 : Fin n → Space), V (x_1 i) * ((d (s i) (x_1 i) * ∏ k ∈ univ.erase i, f (s k) (x_1 k)) * (d (x i) (x_1 i) * ∏ k ∈ univ.erase i, f (x k) (x_1 k))) ∂PM m3 n = if x = s then ∫ (x : Fin n → Space), V (x i) * d (s i) (x i) ^ 2 ∂PM m3 n else 0
  intro t ht
  --> t : Equiv.Perm (Fin n);  ht : t ∈ GP n up
  --> ⊢ sn s * sn t * ∫ (x : Fin n → Space), V (x i) * ((d (s i) (x i) * ∏ k ∈ univ.erase i, f (s k) (x k)) * (d (t i) (x i) * ∏ k ∈ univ.erase i, f (t k) (x k))) ∂PM m3 n = if t = s then … else 0
  have e := e t ht
  --> e : ∫ (x : Fin n → Space), V (x i) * (d (s i) (x i) * d (t i) (x i)) * ∏ k ∈ univ.erase i, f (s k) (x k) * f (t k) (x k) ∂PM m3 n = (∫ (x : Fin n → Space), V (x i) * (d (s i) (x i) * d (t i) (x i)) ∂PM m3 n) * ∏ k ∈ univ.erase i, ∫ (y : Space), f (s k) y * f (t k) y ∂m3
  simp only [ovl c o hs ht,prod_mul_distrib] at e
  --> e : ∫ (x : Fin n → Space), … * ((∏ x_1 ∈ univ.erase i, f (s x_1) (x x_1)) * ∏ x_1 ∈ univ.erase i, f (t x_1) (x x_1)) ∂PM m3 n = … * if ∀ k ∈ univ.erase i, s k = t k then 1 else 0
  rw [Eq.trans (by congr 1;ext x;ring) e (a:=∫ x,V (x i)*((d (s i) (x i)*∏ k∈univ.erase i,f (s k) (x k))*(d (t i) (x i)*∏ k∈univ.erase i,f (t k) (x k))) ∂PM m3 n)]
  --> ⊢ sn s * sn t * ((∫ (x : Fin n → Space), V (x i) * (d (s i) (x i) * d (t i) (x i)) ∂PM m3 n) * if ∀ k ∈ univ.erase i, s k = t k then 1 else 0) = …
  by_cases k : t=s
  --> k : t = s
  · simp [k,sn2,sq]
  --> k : ¬t = s
  · rw [if_neg k,if_neg fun h=>k (peq i (by simpa using h))];/-> ⊢ sn s * sn t * ((∫ (x : Fin n → Space), V (x i) * (d (s i) (x i) * d (t i) (x i)) ∂PM m3 n) * 0) = 0 -/ simp
lemma twob (i j : Fin n) : ∫ x,1/‖x i-x j‖*Sd up f x^2 ∂PM m3 n=∑ s∈GP n up,W2 up f (s i) (s j) := by
  by_cases h : i=j
  --> h : i = j
  · have z (a) : W2 up f a a=0 := by rw [W2,if_pos Iff.rfl,sub_eq_zero];congr 1;ext x y;/-> x y : Space  ⊢ f a x * f a x * (f a y * f a y) = f a x * f a y * (f a x * f a y) -/ ring
    simp [h,z]
  --> h : ¬i = j
  unfold Sd
  --> ⊢ ∫ (x : Fin n → Space), 1 / ‖x i - x j‖ * (∑ s ∈ GP n up, sn s * ∏ i, f (s i) (x i)) ^ 2 ∂PM m3 n = ∑ s ∈ GP n up, W2 up f (s i) (s j)
  rw [sqi _ _ _ (repi h) (by intro;fun_prop)];refine sum_congr rfl fun s hs=>?_
  --> s : Equiv.Perm (Fin n);  hs : s ∈ GP n up
  --> ⊢ ∑ b ∈ GP n up, sn s * sn b * ∫ (x : Fin n → Space), 1 / ‖x i - x j‖ * ((∏ i, f (s i) (x i)) * ∏ i, f (b i) (x i)) ∂PM m3 n = W2 up f (s i) (s j)
  let C (t : Equiv.Perm (Fin n)) := Cb fun x y=>(f (s i) x*f (t i) x)*(f (s j) y*f (t j) y)
  have ne : s*Equiv.swap i j≠s := by simpa using h
  rw [sum_congr rfl (g:=fun t=>(if t=s then C t else 0)-if t=s*Equiv.swap i j then C t else 0)]
  --> ⊢ ∑ t ∈ GP n up, ((if t = s then C t else 0) - if t = s * Equiv.swap i j then C t else 0) = W2 up f (s i) (s j)
  · have e : s*Equiv.swap i j∈GP n up ↔ (i.val<up ↔ j.val<up) := ⟨fun k=>by simpa [GPm.1 hs] using GPm.1 k j,fun k=>GPw k hs⟩
    simp only [sum_sub_distrib,sum_ite_eq',hs,if_true,e,W2,GPm.1 hs,C];congr 3;ext x y;simp;/-> x y : Space  ⊢ f (s i) x * f (s j) x * (f (s j) y * f (s i) y) = f (s i) x * f (s i) y * (f (s j) x * f (s j) y) -/ ring
  --> ⊢ ∀ x ∈ GP n up, sn s * sn x * ∫ (x_1 : Fin n → Space), 1 / ‖x_1 i - x_1 j‖ * ((∏ i, f (s i) (x_1 i)) * ∏ i, f (x i) (x_1 i)) ∂PM m3 n = (if x = s then C x else 0) - if x = s * Equiv.swap i j then C x else 0
  intro t ht
  --> t : Equiv.Perm (Fin n);  ht : t ∈ GP n up
  --> ⊢ sn s * sn t * ∫ (x : Fin n → Space), 1 / ‖x i - x j‖ * ((∏ i, f (s i) (x i)) * ∏ i, f (t i) (x i)) ∂PM m3 n = (if t = s then C t else 0) - if t = s * Equiv.swap i j then C t else 0
  have I := imul c2i (g:=fun p=>(f (s i) p.1*f (t i) p.1)*(f (s j) p.2*f (t j) p.2))
  --> I : Integrable (fun x => 1 / ‖x.1 - x.2‖ * (f (s i) x.1 * f (t i) x.1 * (f (s j) x.2 * f (t j) x.2))) (m3.prod m3)
  have e := peel (fun k y=>f (s k) y*f (t k) y) (by intro;fun_prop) ((mp2 h).integrable_comp_of_integrable I) {i,j}ᶜ (fun k hk x y=>by simp at hk;/-> k : Fin n;  x : Fin n → Space;  y : Space;  hk : ¬k = i ∧ ¬k = j  ⊢ ((fun x => 1 / ‖x.1 - x.2‖ * (f (s i) x.1 * f (t i) x.1 * (f (s j) x.2 * f (t j) x.2))) ∘ fun x => (x i, x j)) (update x k y) = ((fun x => 1 / ‖x.1 - x.2‖ * (f (s i) x.1 * f (t i) x.1 * (f (s j) x.2 * f (t j) x.2))) ∘ fun x => (x i, x j)) x -/ simp [Ne.symm hk.1,Ne.symm hk.2])
  --> e : ∫ (x : Fin n → Space), ((fun x => 1 / ‖x.1 - x.2‖ * (f (s i) x.1 * f (t i) x.1 * (f (s j) x.2 * f (t j) x.2))) ∘ fun x => (x i, x j)) x * ∏ k ∈ {i, j}ᶜ, f (s k) (x k) * f (t k) (x k) ∂PM m3 n = (∫ (x : Fin n → Space), ((fun x => 1 / ‖x.1 - x.2‖ * (f (s i) x.1 * f (t i) x.1 * (f (s j) x.2 * f (t j) x.2))) ∘ fun x => (x i, x j)) x ∂PM m3 n) * ∏ k ∈ {i, j}ᶜ, ∫ (y : Space), f (s k) y * f (t k) y ∂m3
  have m := integral_map (mp2 h).aemeasurable ((mp2 h).map_eq.symm ▸ I.1)
  --> m : ∫ (y : Space × Space), 1 / ‖y.1 - y.2‖ * (f (s i) y.1 * f (t i) y.1 * (f (s j) y.2 * f (t j) y.2)) ∂Measure.map (fun x => (x i, x j)) (PM m3 n) = ∫ (x : Fin n → Space), 1 / ‖(x i, x j).1 - (x i, x j).2‖ * (f (s i) (x i, x j).1 * f (t i) (x i, x j).1 * (f (s j) (x i, x j).2 * f (t j) (x i, x j).2)) ∂PM m3 n
  rw [(mp2 h).map_eq] at m
  --> m : ∫ (y : Space × Space), … ∂m3.prod m3 = …
  have q : (∀ k∈({i,j}ᶜ:Finset _),s k=t k) ↔ t=s ∨ t=s*Equiv.swap i j := by
    simp only [mem_compl,mem_insert,mem_singleton,not_or];constructor
    --> ⊢ (∀ (k : Fin n), ¬k = i ∧ ¬k = j → s k = t k) → t = s ∨ t = s * Equiv.swap i j
    · intro g
      --> g : ∀ (k : Fin n), ¬k = i ∧ ¬k = j → s k = t k
      obtain ⟨k,e⟩ := s.surjective (t j)
      --> k : Fin n;  e : s k = t j
      have := t.injective (a₁:=k) (a₂:=j)
      --> this : t k = t j → k = j
      clear * - g e this h
      by_cases z : k=j
      --> z : k = j
      · left;apply peq i;/-> ⊢ ∀ (k : Fin n), k ≠ i → s k = t k -/ grind
      --> z : ¬k = j
      · right;apply peq i;simp only [Equiv.Perm.mul_apply,Equiv.swap_apply_def];/-> ⊢ ∀ (k : Fin n), k ≠ i → s (if k = i then j else if k = j then i else k) = t k -/ grind
    --> ⊢ t = s ∨ t = s * Equiv.swap i j → ∀ (k : Fin n), ¬k = i ∧ ¬k = j → s k = t k
    · rintro (g|g) k ⟨a,b⟩ <;> simp [g,Equiv.swap_apply_def,a,b]
  --> q : (∀ k ∈ {i, j}ᶜ, s k = t k) ↔ t = s ∨ t = s * Equiv.swap i j
  simp only [comp_apply,ovl c o hs ht,q] at e m
  --> m : … = ∫ (x : Fin n → Space), 1 / ‖x i - x j‖ * (f (s i) (x i) * f (t i) (x i) * (f (s j) (x j) * f (t j) (x j))) ∂PM m3 n
  --> e : ∫ (x : Fin n → Space), 1 / ‖x i - x j‖ * (f (s i) (x i) * f (t i) (x i) * (f (s j) (x j) * f (t j) (x j))) * … ∂PM m3 n = (∫ (x : Fin n → Space), 1 / ‖x i - x j‖ * (f (s i) (x i) * f (t i) (x i) * (f (s j) (x j) * f (t j) (x j))) ∂PM m3 n) * if t = s ∨ t = s * Equiv.swap i j then 1 else 0
  rw [←m] at e
  --> e : … = (∫ (y : Space × Space), 1 / ‖y.1 - y.2‖ * (f (s i) y.1 * f (t i) y.1 * (f (s j) y.2 * f (t j) y.2)) ∂m3.prod m3) * …
  have z : ∫ x,1/‖x i-x j‖*((∏ k,f (s k) (x k))*∏ k,f (t k) (x k)) ∂PM m3 n=C t*if t=s ∨ t=s*Equiv.swap i j then 1 else 0 := by
    refine Eq.trans ?_ e;congr 1;ext x
    --> x : Fin n → Space
    --> ⊢ … = 1 / ‖x i - x j‖ * (f (s i) (x i) * f (t i) (x i) * (f (s j) (x j) * f (t j) (x j))) * ∏ k ∈ {i, j}ᶜ, f (s k) (x k) * f (t k) (x k)
    rw [←prod_mul_distrib,←prod_mul_prod_compl {i,j},prod_pair h];/-> ⊢ 1 / ‖x i - x j‖ * (f (s i) (x i) * f (t i) (x i) * (f (s j) (x j) * f (t j) (x j)) * ∏ i ∈ {i, j}ᶜ, f (s i) (x i) * f (t i) (x i)) = … -/ ring
  rw [z]
  --> ⊢ sn s * sn t * (C t * if t = s ∨ t = s * Equiv.swap i j then 1 else 0) = …
  by_cases a : t=s
  --> a : t = s
  · simp [a,h,sn2]
  --> a : ¬t = s
  by_cases b : t=s*Equiv.swap i j
  --> b : t = s * Equiv.swap i j
  · simp [b,h,snw s h,sn2]
  --> b : ¬t = s * Equiv.swap i j
  · simp [a,b]
lemma Sdn (i : Fin n) : ∫ x,Sd up f x^2 ∂PM m3 n=#(GP n up) := by
  simpa [←Sde,sq,o] using oneb c o i (integrable_const 1) f c
lemma SdE (d : ∀ a,ContDiff ℝ 1 (f a)) (i0 : Fin n) : EN up (Sd up f)=#(GP n up)*(408/4.228+∑ a,((∫ x,gr (f a) x ∂m3)/2-∫ x,Vn x*f a x^2 ∂m3)+(∑ a,∑ b,W2 up f a b)/2) := by
  have D : ContDiff ℝ 1 (Sd up f) := by unfold Sd;/-> ⊢ ContDiff ℝ 1 fun x => ∑ s ∈ GP n up, sn s * ∏ i, f (s i) (x i) -/ fun_prop
  have C := D.continuous
  --> C : Continuous (Sd up f)
  have C' := D.continuous_fderiv one_ne_zero
  --> C' : Continuous (fderiv ℝ (Sd up f))
  have c' (a) := (d a).continuous_fderiv one_ne_zero
  --> c' : ∀ (a : Fin n), Continuous (fderiv ℝ (f a))
  have S (g : Fin n → ℝ) : ∑ i,∑ s∈GP n up,g (s i)=#(GP n up)*∑ i,g i := by rw [sum_comm];/-> ⊢ ∑ y ∈ GP n up, ∑ x, g (y x) = ↑(#(GP n up)) * ∑ i, g i -/ simp [Equiv.sum_comp]
  have df (x i v) : fderiv ℝ (Sd up f) x (Pi.single i v)=∑ s∈GP n up,sn s*(fderiv ℝ (f (s i)) (x i) v*∏ k∈univ.erase i,f (s k) (x k)) := by
    have := HasFDerivAt.fun_sum (u:=GP n up) fun s _=>(HasFDerivAt.finset_prod (u:=univ) fun k _=>((d (s k)).differentiable one_ne_zero (x k)).hasFDerivAt.comp x (hasFDerivAt_apply (𝕜:=ℝ) k x)).const_mul (sn s)
    --> this : HasFDerivAt (fun y => ∑ i ∈ GP n up, sn i * ∏ i_1, (f (i i_1) ∘ fun f => f i_1) y) (∑ i ∈ GP n up, sn i • ∑ i_1, (∏ j ∈ univ.erase i_1, (f (i j) ∘ fun f => f j) x) • fderiv ℝ (f (i i_1)) (x i_1) ∘SL ContinuousLinearMap.proj i_1) x
    rw [HasFDerivAt.fderiv (f:=Sd up f) this,ContinuousLinearMap.sum_apply]
    --> ⊢ ∑ i_1 ∈ GP n up, (sn i_1 • ∑ i, (∏ j ∈ univ.erase i, (f (i_1 j) ∘ fun f => f j) x) • fderiv ℝ (f (i_1 i)) (x i) ∘SL ContinuousLinearMap.proj i) (Pi.single i v) = …
    refine sum_congr rfl fun s _=>?_
    --> s : Equiv.Perm (Fin n);  x✝ : s ∈ GP n up
    --> ⊢ (sn s • ∑ i, (∏ j ∈ univ.erase i, (f (s j) ∘ fun f => f j) x) • fderiv ℝ (f (s i)) (x i) ∘SL ContinuousLinearMap.proj i) (Pi.single i v) = …
    rw [ContinuousLinearMap.smul_apply,ContinuousLinearMap.sum_apply,sum_eq_single i (by intro b _ h;simp [h]) (by simp)];/-> ⊢ sn s • (… • …) (Pi.single i v) = … -/ simp [mul_comm]
  have K : ∫ x,kinetic (fun _=>1) (Sd up f) x ∂PM m3 n=#(GP n up)*∑ a,(∫ x,gr (f a) x ∂m3)/2 := by
    unfold kinetic gr
    --> ⊢ ∫ (x : Fin n → Space), ∑ i, ∑ k, (fderiv ℝ (Sd up f) x) (Pi.single i (EuclideanSpace.single k 1)) ^ 2 / (2 * (fun x => 1) i) ∂PM m3 n = ↑(#(GP n up)) * ∑ a, (∫ (x : Space), ∑ k, (fderiv ℝ (f a) x) (e3 k) ^ 2 ∂m3) / 2
    rw [←S,integral_finset_sum _ fun _ _=>cint];refine sum_congr rfl fun i _=>?_
    --> i : Fin n;  x✝ : i ∈ univ
    --> ⊢ ∫ (a : Fin n → Space), ∑ k, (fderiv ℝ (Sd up f) a) … ^ 2 / (2 * (fun x => 1) i) ∂PM m3 n = ∑ s ∈ GP n up, (∫ (x : Space), ∑ k, (fderiv ℝ (f (s i)) x) (e3 k) ^ 2 ∂m3) / 2
    have e (k) := oneb c o i (integrable_const 1) (fun a x=>fderiv ℝ (f a) x (e3 k)) (by intro;/-> k : Fin 3  ⊢ Continuous fun x => (fderiv ℝ (f a✝) x) (e3 k) -/ fun_prop)
    --> e : ∀ (k : Fin 3), ∫ (x : Fin n → Space), 1 * (∑ s ∈ GP n up, sn s * ((fderiv ℝ (f (s i)) (x i)) (e3 k) * ∏ k ∈ univ.erase i, f (s k) (x k))) ^ 2 ∂PM m3 n = ∑ s ∈ GP n up, ∫ (y : Space), 1 * (fderiv ℝ (f (s i)) y) (e3 k) ^ 2 ∂m3
    rw [integral_finset_sum _ fun _ _=>cint]
    --> ⊢ ∑ i_1, ∫ (a : Fin n → Space), (fderiv ℝ (Sd up f) a) (Pi.single i (EuclideanSpace.single i_1 1)) ^ 2 / (2 * (fun x => 1) i) ∂PM m3 n = …
    simp only [one_mul] at e
    --> e : ∀ (k : Fin 3), ∫ (x : Fin n → Space), … ∂PM m3 n = ∑ x ∈ GP n up, ∫ (y : Space), (fderiv ℝ (f (x i)) y) (e3 k) ^ 2 ∂m3
    simp only [integral_div,df,e,mul_one,←sum_div];rw [sum_comm];congr 1
    --> ⊢ ∑ y ∈ GP n up, ∑ x, ∫ (y_1 : Space), (fderiv ℝ (f (y i)) y_1) (e3 x) ^ 2 ∂m3 = ∑ i_1 ∈ GP n up, ∫ (x : Space), ∑ k, (fderiv ℝ (f (i_1 i)) x) (e3 k) ^ 2 ∂m3
    exact sum_congr rfl fun s _=>(integral_finset_sum _ fun _ _=>cint).symm
  --> K : ∫ (x : Fin n → Space), kinetic (fun x => 1) (Sd up f) x ∂PM m3 n = ↑(#(GP n up)) * ∑ a, (∫ (x : Space), gr (f a) x ∂m3) / 2
  have V : ∑ i,∫ x,Vn (x i)*Sd up f x^2 ∂PM m3 n=#(GP n up)*∑ a,∫ x,Vn x*f a x^2 ∂m3 := by
    rw [←S];/-> ⊢ … = ∑ i, ∑ s ∈ GP n up, ∫ (x : Space), Vn x * f (s i) x ^ 2 ∂m3 -/ exact sum_congr rfl fun i _=>by simpa only [←Sde] using oneb c o i Vni f c
  have W : ∑ i,∑ j,∫ x,1/‖x i-x j‖*Sd up f x^2 ∂PM m3 n=#(GP n up)*∑ a,∑ b,W2 up f a b := by
    rw [←S];refine sum_congr rfl fun i _=>?_
    --> i : Fin n;  x✝ : i ∈ univ
    --> ⊢ ∑ j, ∫ (x : Fin n → Space), 1 / ‖x i - x j‖ * Sd up f x ^ 2 ∂PM m3 n = ∑ s ∈ GP n up, ∑ b, W2 up f (s i) b
    simp only [twob c o];rw [sum_comm];/-> ⊢ ∑ y ∈ GP n up, ∑ x, W2 up f (y i) (y x) = ∑ s ∈ GP n up, ∑ b, W2 up f (s i) b -/ simp only [Equiv.sum_comp]
  rw [symsum _ (fun i j=>by simp only [norm_sub_rev])] at W
  --> W : 2 * ∑ i, ∑ j < i, … + ∑ i, ∫ (x : Fin n → Space), 1 / ‖x i - x i‖ * Sd up f x ^ 2 ∂PM m3 n = …
  simp only [sub_self,norm_zero,div_zero,zero_mul,integral_zero,sum_const_zero] at W
  --> W : 2 * ∑ i, ∑ j < i, ∫ (x : Fin n → Space), 1 / ‖x i - x j‖ * Sd up f x ^ 2 ∂PM m3 n + 0 = ↑(#(GP n up)) * ∑ a, ∑ b, W2 up f a b
  have I (i j) := imul (repj i j) (g:=fun x=>Sd up f x^2)
  --> I : ∀ (i j : Fin n), Integrable (fun x => 1 / ‖x i - x j‖ * Sd up f x ^ 2) (PM m3 n)
  have J (i) := imul (evi i Vni) (g:=fun x=>Sd up f x^2)
  --> J : ∀ (i : Fin n), Integrable (fun x => Vn (x i) * Sd up f x ^ 2) (PM m3 n)
  have I1 (i) := integrable_finset_sum (Iio i) fun j _=>I i j
  --> I1 : ∀ (i : Fin n), Integrable (fun a => ∑ i_1 < i, 1 / ‖a i - a i_1‖ * Sd up f a ^ 2) (PM m3 n)
  have I2 := integrable_finset_sum univ fun i _=>I1 i
  --> I2 : Integrable (fun a => ∑ i, ∑ i_1 < i, 1 / ‖a i - a i_1‖ * Sd up f a ^ 2) (PM m3 n)
  have J1 := integrable_finset_sum univ fun i _=>J i
  --> J1 : Integrable (fun a => ∑ i, Vn (a i) * Sd up f a ^ 2) (PM m3 n)
  simp only [EN,pote,add_mul,sub_mul,sum_mul]
  --> ⊢ ∫ (x : Fin n → Space), kinetic (fun x => 1) (Sd up f) x ∂PM m3 n + ∫ (x : Fin n → Space), ∑ x_1, ∑ i < x_1, 1 / ‖x x_1 - x i‖ * Sd up f x ^ 2 - ∑ i, Vn (x i) * Sd up f x ^ 2 + 408 / 4.228 * Sd up f x ^ 2 ∂PM m3 n = …
  rw [integral_add (by exact I2.sub J1) cint,integral_sub I2 J1,integral_finset_sum _ fun i _=>I1 i,integral_finset_sum _ fun i _=>J i,integral_const_mul,Sdn c o i0,K,V]
  --> ⊢ ↑(#(GP n up)) * ∑ a, (∫ (x : Space), gr (f a) x ∂m3) / 2 + (∑ i, ∫ (a : Fin n → Space), ∑ i_1 < i, 1 / ‖a i - a i_1‖ * Sd up f a ^ 2 ∂PM m3 n - ↑(#(GP n up)) * ∑ a, ∫ (x : Space), Vn x * f a x ^ 2 ∂m3 + 408 / 4.228 * ↑(#(GP n up))) = …
  simp only [fun i=>integral_finset_sum (Iio i) fun j _=>I i j,sum_sub_distrib];/-> ⊢ … + (∑ x, ∑ i < x, ∫ (a : Fin n → Space), 1 / ‖a x - a i‖ * Sd up f a ^ 2 ∂PM m3 n - … + 408 / 4.228 * ↑(#(GP n up))) = ↑(#(GP n up)) * (408 / 4.228 + (∑ a, (∫ (x : Space), gr (f a) x ∂m3) / 2 - ∑ a, ∫ (x : Space), Vn x * f a x ^ 2 ∂m3) + (∑ a, ∑ b, W2 up f a b) / 2) -/ linarith
end
open scoped Convolution Topology
lemma moll {f : Space → ℝ} (d : ContDiff ℝ 1 f) : ∃ g : ℝ×Space → ℝ,ContDiff ℝ 1 g ∧ (∀ x,g (0,x)=f x) ∧ ∀ t>0,ContDiff ℝ (⊤:ℕ∞) (fun x=>g (t,x)) ∧ ∀ x,g (t,x)≠0 → ∃ y,f y≠0 ∧ ‖x-y‖≤t := by
  let b : ContDiffBump (0:Space) := ⟨1/2,1,by norm_num,by norm_num⟩
  let r := b.normed volume
  have r1 : ContDiff ℝ 1 r := b.contDiff_normed (n:=1)
  have rs : ContDiff ℝ (⊤:ℕ∞) r := b.contDiff_normed
  have z (y) (h : r y≠0) : ‖y‖≤1 := (mem_ball_zero_iff.1 (b.support_normed_eq.le h)).le
  refine ⟨fun p=>∫ y,r y*f (p.2-p.1•y),?_,fun x=>by simp [integral_mul_const,r,b.integral_normed],fun t ht=>⟨?_,fun x h=>?_⟩⟩
  --> ⊢ ContDiff ℝ 1 fun p => ∫ (y : Space), r y * f (p.2 - p.1 • y)
  · have := contDiffOn_convolution_left_with_param_comp (𝕜:=ℝ) (μ:=(volume:Measure Space)) (n:=1) (ContinuousLinearMap.mul ℝ ℝ) (s:=Set.univ) (v:=fun _ : ℝ×Space=>0) contDiffOn_const (f:=fun _=>1) (g:=fun p y=>r y*f (p.2-p.1•y)) isOpen_univ (isCompact_closedBall 0 1) (fun p y _ h=>by by_contra k;exact h (by simpa using z y (left_ne_zero_of_mul k))) (locallyIntegrable_const _) (ContDiff.contDiffOn (by change ContDiff ℝ 1 fun p : (ℝ×Space)×Space=>r p.2*f (p.1.2-p.1.1•p.2);fun_prop))
    --> this : ContDiffOn ℝ (↑1) (fun x => ((fun y => r y * f (x.2 - x.1 • y)) ⋆[ContinuousLinearMap.mul ℝ ℝ, volume] fun x => 1) 0) Set.univ
    simpa [contDiffOn_univ,convolution_def] using this
  --> t : ℝ;  ht : t > 0  ⊢ ContDiff ℝ ↑⊤ fun x => (fun p => ∫ (y : Space), r y * f (p.2 - p.1 • y)) (t, x)
  · have k : HasCompactSupport fun y=>r (t⁻¹•y) := b.hasCompactSupport_normed.comp_smul (inv_ne_zero ht.ne')
    have := (k.contDiff_convolution_left (μ:=volume) (n:=⊤) (ContinuousLinearMap.mul ℝ ℝ) (rs.comp (by fun_prop)) d.continuous.locallyIntegrable).const_smul |(t^Module.finrank ℝ Space)⁻¹|
    --> this : ContDiff ℝ ↑⊤ fun y => |(t ^ Module.finrank ℝ Space)⁻¹| • ((fun y => r (t⁻¹ • y)) ⋆[ContinuousLinearMap.mul ℝ ℝ, volume] f) y
    convert this using 2 with x
    --> x : Space
    --> ⊢ … = |(t ^ Module.finrank ℝ Space)⁻¹| • ((fun y => r (t⁻¹ • y)) ⋆[ContinuousLinearMap.mul ℝ ℝ, volume] f) x
    rw [convolution_def,←Measure.integral_comp_smul];/-> ⊢ … = ∫ (x_1 : Space), ((ContinuousLinearMap.mul ℝ ℝ) (r (t⁻¹ • t • x_1))) (f (x - t • x_1)) -/ simp [ht.ne']
  --> t : ℝ;  ht : t > 0;  x : Space;  h : (fun p => ∫ (y : Space), r y * f (p.2 - p.1 • y)) (t, x) ≠ 0
  · obtain ⟨y,k⟩ := exists_ne_zero_of_integral_ne_zero h
    --> y : Space;  k : r y * f ((t, x).2 - (t, x).1 • y) ≠ 0
    refine ⟨_,right_ne_zero_of_mul k,?_⟩
    --> ⊢ ‖x - ((t, x).2 - (t, x).1 • y)‖ ≤ t
    simpa [norm_smul,abs_of_pos ht,ht] using z y (left_ne_zero_of_mul k)
lemma cpv {V} (h : Integrable V (PM m3 n)) {F : ℝ×(Fin n → Space) → ℝ} (c : Continuous F) : ContinuousAt (fun t=>∫ x,V x*F (t,x) ∂PM m3 n) 0 := by
  obtain ⟨K,a,b⟩ := CS.k (μ:=PM m3 n)
  --> K : Set (Fin n → Space);  a : IsCompact K;  b : ∀ᵐ (x : Fin n → Space) ∂PM m3 n, x ∈ K
  obtain ⟨M,m⟩ := ((isCompact_closedBall (0:ℝ) 1).prod a).exists_bound_of_continuousOn c.continuousOn
  --> M : ℝ;  m : ∀ x ∈ Metric.closedBall 0 1 ×ˢ K, ‖F x‖ ≤ M
  refine continuousAt_of_dominated (.of_forall fun t=>(imul h).1) ?_ (h.norm.mul_const M) (.of_forall fun x=>by fun_prop)
  --> ⊢ ∀ᶠ (x : ℝ) in 𝓝 0, ∀ᵐ (a : Fin n → Space) ∂PM m3 n, ‖V a * F (x, a)‖ ≤ ‖V a‖ * M
  filter_upwards [Metric.closedBall_mem_nhds (0:ℝ) one_pos] with t ht
  --> t : ℝ;  ht : t ∈ Metric.closedBall 0 1
  --> ⊢ ∀ᵐ (a : Fin n → Space) ∂PM m3 n, ‖V a * F (t, a)‖ ≤ ‖V a‖ * M
  filter_upwards [b] with x hx
  --> x : Fin n → Space;  hx : x ∈ K  ⊢ ‖V x * F (t, x)‖ ≤ ‖V x‖ * M
  rw [norm_mul];gcongr;/-> ⊢ ‖F (t, x)‖ ≤ M -/ exact m _ ⟨ht,hx⟩
lemma trial {up U} {f : Fin n → Space → ℝ} (d : ∀ a,ContDiff ℝ 1 (f a)) (s : ∀ a x y,f a y≠0 → ‖x-y‖≤0.01 → x∈region) (p : 0<∫ x,Sd up f x^2 ∂PM m3 n) (e : EN up (Sd up f)<(∫ x,Sd up f x^2 ∂PM m3 n)*U) : ∃ F,(Mo n up).IsState F ∧ (Mo n up).energy F<U := by
  choose g g1 g0 gs using fun a=>moll (d a)
  --> g : Fin n → ℝ × Space → ℝ;  g1 : ∀ (a : Fin n), ContDiff ℝ 1 (g a)
  --> g0 : ∀ (a : Fin n) (x : Space), g a (0, x) = f a x
  --> gs : ∀ (a : Fin n), ∀ t > 0, (ContDiff ℝ ↑⊤ fun x => g a (t, x)) ∧ ∀ (x : Space), g a (t, x) ≠ 0 → ∃ y, f a y ≠ 0 ∧ ‖x - y‖ ≤ t
  let F (t : ℝ) := Sd up fun a x=>g a (t,x)
  have F0 : Sd up f=F 0 := by simp only [F,g0]
  have D : ContDiff ℝ 1 fun p : ℝ×_=>F p.1 p.2 := by unfold F Sd;/-> ⊢ ContDiff ℝ 1 fun p => ∑ s ∈ GP n up, sn s * ∏ i, (fun a x => g a (p.1, x)) (s i) (p.2 i) -/ fun_prop
  --> D : ContDiff ℝ 1 fun p => F p.1 p.2
  have C : Continuous fun p : ℝ×_=>fderiv ℝ (F p.1) p.2 := (ContDiff.fderiv (𝕜:=ℝ) (n:=0) (m:=1) (f:=fun p : ℝ×(Fin n → Space)=>F p.1) (D.comp (contDiff_fst.fst.prodMk contDiff_snd)) contDiff_snd (by simp)).continuous
  --> C : Continuous fun p => fderiv ℝ (F p.1) p.2
  have N : ContinuousAt (fun t=>∫ x,F t x^2 ∂PM m3 n) 0 := (cpar (D.continuous.pow 2)).continuousAt
  have E : ContinuousAt (fun t=>EN up (F t)) 0 := (cpar (f:=fun t=>kinetic (fun _=>1) (F t)) (continuous_finset_sum _ fun _ _=>continuous_finset_sum _ fun _ _=>((C.clm_apply continuous_const).pow 2).div_const _)).continuousAt.add (cpv (poti up) (D.continuous.pow 2))
  rw [F0] at p e
  --> e : EN up (F 0) < (∫ (x : Fin n → Space), F 0 x ^ 2 ∂PM m3 n) * U
  --> p : 0 < ∫ (x : Fin n → Space), F 0 x ^ 2 ∂PM m3 n
  obtain ⟨t,t0,p,e,t1⟩ := ((continuousAt_const.eventually_lt N p).and ((E.eventually_lt (N.mul_const U) e).and (gt_mem_nhds (show (0:ℝ)<0.01 by norm_num)))).exists_gt
  --> t : ℝ;  t0 : 0 < t;  p : 0 < ∫ (x : Fin n → Space), F t x ^ 2 ∂PM m3 n
  --> e : EN up (F t) < (∫ (x : Fin n → Space), F t x ^ 2 ∂PM m3 n) * U;  t1 : t < 1e-2
  have su : Su (F t) := fun x h i=>by
    --> x : Fin n → Space;  h : F t x ≠ 0;  i : Fin n  ⊢ x i ∈ region
    obtain ⟨a,_,h⟩ := exists_ne_zero_of_sum_ne_zero h
    --> a : Equiv.Perm (Fin n);  left✝ : a ∈ GP n up;  h : sn a * ∏ i, (fun a x => g a (t, x)) (a i) (x i) ≠ 0
    obtain ⟨y,u,v⟩ := (gs _ t t0).2 _ (prod_ne_zero_iff.1 (right_ne_zero_of_mul h) i (mem_univ _))
    --> y : Space;  u : f (a i) y ≠ 0;  v : ‖x i - y‖ ≤ t
    exact s _ _ y u (v.trans t1.le)
  have sm : ContDiff ℝ (⊤:ℕ∞) (F t) := ContDiff.sum fun a _=>contDiff_const.mul (contDiff_prod fun i _=>(gs _ t t0).1.comp (contDiff_apply ℝ _ i))
  have c0 := sm.continuous
  --> c0 : Continuous (F t)
  have c1 := sm.continuous_fderiv (by simp)
  --> c1 : Continuous (fderiv ℝ (F t))
  rw [EN,←integral_add (cint (by unfold kinetic;fun_prop)) (imul (poti up)),su.e] at e
  --> e : ↑cc ^ n * (Mo n up).energy (F t) < (∫ (x : Fin n → Space), F t x ^ 2 ∂PM m3 n) * U
  rw [PMi fun x h=>by simp [su.z x h]] at p e
  --> p : 0 < ↑cc ^ n * ∫ (x : Fin n → Space), F t x ^ 2
  --> e : ↑cc ^ n * (Mo n up).energy (F t) < (↑cc ^ n * ∫ (x : Fin n → Space), F t x ^ 2) * U
  have k : (0:ℝ)<cc^n := by have := cc0;/-> this : 0 < cc -/ positivity
  replace p := pos_of_mul_pos_right p k.le
  --> p : 0 < ∫ (x : Fin n → Space), F t x ^ 2
  rw [mul_assoc] at e
  --> e : ↑cc ^ n * (Mo n up).energy (F t) < ↑cc ^ n * ((∫ (x : Fin n → Space), F t x ^ 2) * U)
  have q := Real.sq_sqrt (inv_pos.2 p).le
  --> q : √(∫ (x : Fin n → Space), F t x ^ 2)⁻¹ ^ 2 = (∫ (x : Fin n → Space), F t x ^ 2)⁻¹
  refine ⟨√(∫ x,F t x^2)⁻¹•F t,⟨contDiff_const.mul sm,.intro (isCompact_univ_pi fun _=>cubec) fun x h=>by simp [su.z x h],⟨fun i j a b x=>?_,fun x h=>su x (right_ne_zero_of_mul h)⟩,?_⟩,?_⟩
  --> i j : Fin n;  a : i ≠ j;  b : ↑i < up ↔ ↑j < up;  x : Fin n → Space
  --> ⊢ (√(∫ (x : Fin n → Space), F t x ^ 2)⁻¹ • F t) (x ∘ ⇑(Equiv.swap i j)) = -(√(∫ (x : Fin n → Space), F t x ^ 2)⁻¹ • F t) x
  · simp only [Pi.smul_apply,F,Sdp up _ i j a b x,smul_neg]
  --> ⊢ ∫ (x : Fin n → Space), (√(∫ (x : Fin n → Space), F t x ^ 2)⁻¹ • F t) x ^ 2 = 1
  · simp only [Pi.smul_apply,smul_eq_mul,mul_pow,integral_const_mul,q,inv_mul_cancel₀ p.ne']
  --> ⊢ (Mo n up).energy (√(∫ (x : Fin n → Space), F t x ^ 2)⁻¹ • F t) < U
  · rw [esm,q,inv_mul_lt_iff₀ p];/-> ⊢ (Mo n up).energy (F t) < (∫ (x : Fin n → Space), F t x ^ 2) * U -/ exact lt_of_mul_lt_mul_left e k.le
end
end
noncomputable section
open Finset Function Numerics
open scoped RealInnerProductSpace
def Le : ℕ → ℝ → ℝ
 | 0,_=>1 | 1,t=>3*t | 2,t=>5*(3*t^2-1)/2 | 3,t=>7*(5*t^3-3*t)/2 | _,t=>9*(35*t^4-30*t^2+3)/8
@[fun_prop] lemma Lec (k) : Continuous fun t=>Le k t := by rcases k with _|_|_|_|k <;> simp only [Le] <;> fun_prop
lemma leg {r s : ℝ} (a : 0< s) (b : s<r) {k} (hk : k<5) : ∫ w in (r-s)..(r+s),Le k ((r^2+s^2-w^2)/(2*r*s))=2*s*(s/r)^k := by
  have := a.trans b
  --> this : 0 < r
  have P (c : Fin 5 → ℝ) (h : ∀ w,Le k ((r^2+s^2-w^2)/(2*r*s))=∑ i,c i*w^(2*i.val)) : ∫ w in (r-s)..(r+s),Le k ((r^2+s^2-w^2)/(2*r*s))=∑ i,∫ w in (r-s)..(r+s),c i*w^(2*i.val) := by
    simp only [h];/-> ⊢ ∫ (w : ℝ) in r - s..r + s, ∑ i, c i * w ^ (2 * ↑i) = ∑ i, ∫ (w : ℝ) in r - s..r + s, c i * w ^ (2 * ↑i) -/ exact intervalIntegral.integral_finset_sum fun _ _=>ii
  interval_cases k
  --> hk : 0 < 5
  --> P : ∀ (c : Fin 5 → ℝ), (∀ (w : ℝ), Le 0 … = ∑ i, c i * w ^ (2 * ↑i)) → ∫ (w : ℝ) in r - s..r + s, Le 0 … = …
  --> ⊢ ∫ (w : ℝ) in r - s..r + s, Le 0 ((r ^ 2 + s ^ 2 - w ^ 2) / (2 * r * s)) = 2 * s * (s / r) ^ 0
  · rw [P ![1, 0, 0, 0, 0] (by intro w;simp [Le,Fin.sum_univ_succ] <;> field_simp <;> ring)];simp only [intervalIntegral.integral_const_mul,integral_pow];simp [Fin.sum_univ_succ];(try field_simp);/-> ⊢ 1 + 1 = 2 -/ ring
  --> hk : 1 < 5
  --> P : ∀ (c : Fin 5 → ℝ), (∀ (w : ℝ), Le 1 … = ∑ i, c i * w ^ (2 * ↑i)) → ∫ (w : ℝ) in r - s..r + s, Le 1 … = …
  --> ⊢ ∫ (w : ℝ) in r - s..r + s, Le 1 ((r ^ 2 + s ^ 2 - w ^ 2) / (2 * r * s)) = 2 * s * (s / r) ^ 1
  · rw [P ![3*(r^2 + s^2)/(2*r*s), -3/(2*r*s), 0, 0, 0] (by intro w;simp [Le,Fin.sum_univ_succ] <;> field_simp <;> ring)];simp only [intervalIntegral.integral_const_mul,integral_pow];simp [Fin.sum_univ_succ];(try field_simp);/-> ⊢ 3 * (s * (r ^ 2 + s ^ 2) * (1 + 1) * (2 + 1) + -((r + s) ^ 3 - (r - s) ^ 3)) = s ^ 3 * 2 ^ 2 * (2 + 1) -/ ring
  --> hk : 2 < 5
  --> P : ∀ (c : Fin 5 → ℝ), (∀ (w : ℝ), Le 2 … = ∑ i, c i * w ^ (2 * ↑i)) → ∫ (w : ℝ) in r - s..r + s, Le 2 … = …
  --> ⊢ ∫ (w : ℝ) in r - s..r + s, Le 2 ((r ^ 2 + s ^ 2 - w ^ 2) / (2 * r * s)) = 2 * s * (s / r) ^ 2
  · rw [P ![5*(3*r^4 + 2*r^2*s^2 + 3*s^4)/(8*r^2*s^2), -15*(r^2 + s^2)/(4*r^2*s^2), 15/(8*r^2*s^2), 0, 0] (by intro w;simp [Le,Fin.sum_univ_succ] <;> field_simp <;> ring)];simp only [intervalIntegral.integral_const_mul,integral_pow];simp [Fin.sum_univ_succ];(try field_simp);/-> ⊢ 5 * s * (r ^ 2 * (3 * r ^ 2 + 2 * s ^ 2) + 3 * s ^ 4) * (1 + 1) * 4 * (2 + 1) * (2 * (1 + 1) + 1) + 15 * (-(8 * (r ^ 2 + s ^ 2) * ((r + s) ^ 3 - (r - s) ^ 3) * (2 * (1 + 1) + 1)) + 4 * (2 + 1) * ((r + s) ^ 5 - (r - s) ^ 5)) = 2 * s ^ 5 * 8 * 4 * (2 + 1) * (2 * (1 + 1) + 1) -/ ring
  --> hk : 3 < 5
  --> P : ∀ (c : Fin 5 → ℝ), (∀ (w : ℝ), Le 3 … = ∑ i, c i * w ^ (2 * ↑i)) → ∫ (w : ℝ) in r - s..r + s, Le 3 … = …
  --> ⊢ ∫ (w : ℝ) in r - s..r + s, Le 3 ((r ^ 2 + s ^ 2 - w ^ 2) / (2 * r * s)) = 2 * s * (s / r) ^ 3
  · rw [P ![7*(r^2 + s^2)*(5*r^4 - 2*r^2*s^2 + 5*s^4)/(16*r^3*s^3), -21*(5*r^4 + 6*r^2*s^2 + 5*s^4)/(16*r^3*s^3), 105*(r^2 + s^2)/(16*r^3*s^3), -35/(16*r^3*s^3), 0] (by intro w;simp [Le,Fin.sum_univ_succ] <;> field_simp <;> ring)];simp only [intervalIntegral.integral_const_mul,integral_pow];simp [Fin.sum_univ_succ];(try field_simp);ring
  --> hk : 4 < 5
  --> P : ∀ (c : Fin 5 → ℝ), (∀ (w : ℝ), Le 4 … = ∑ i, c i * w ^ (2 * ↑i)) → ∫ (w : ℝ) in r - s..r + s, Le 4 … = …
  --> ⊢ ∫ (w : ℝ) in r - s..r + s, Le 4 ((r ^ 2 + s ^ 2 - w ^ 2) / (2 * r * s)) = 2 * s * (s / r) ^ 4
  · rw [P ![9*(35*r^8 + 20*r^6*s^2 + 18*r^4*s^4 + 20*r^2*s^6 + 35*s^8)/(128*r^4*s^4), -45*(r^2 + s^2)*(7*r^4 + 2*r^2*s^2 + 7*s^4)/(32*r^4*s^4), 135*(7*r^4 + 10*r^2*s^2 + 7*s^4)/(64*r^4*s^4), -315*(r^2 + s^2)/(32*r^4*s^4), 315/(128*r^4*s^4)] (by intro w;simp [Le,Fin.sum_univ_succ] <;> field_simp <;> ring)];simp only [intervalIntegral.integral_const_mul,integral_pow];simp [Fin.sum_univ_succ];(try field_simp);ring
def LG (c : ℕ → ℝ) (t) := ∑ k∈range 5,c k*Le k t
@[fun_prop] lemma LGc (c) : Continuous (LG c) := by unfold LG;/-> ⊢ Continuous fun t => ∑ k ∈ range 5, c k * Le k t -/ fun_prop
def Kr (c : ℕ → ℝ) (r s : ℝ) := if s<r then ∑ k∈range 5,c k*(r*s^2*(s/r)^k) else 0
lemma ang0 (c) {e : Space} (he : ‖e‖=1) {r s : ℝ} (a : 0< s) (b : s<r) : r^2*s^2*∫ v,LG c ⟪e,v⟫/√(r^2+s^2-2*r*s*⟪e,v⟫) ∂sg=Kr c r s := by
  have r0 := a.trans b
  --> r0 : 0 < r
  have p (t) (h : t∈Set.Icc (-1:ℝ) 1) : 0<r^2+s^2-2*r*s*t := by nlinarith [mul_le_mul_of_nonneg_left h.2 (mul_pos r0 a).le,sq_pos_of_pos (sub_pos.2 b)]
  have q (t h) := (Real.sqrt_pos.2 (p t h)).ne'
  --> q : ∀ t ∈ Set.Icc (-1) 1, √(r ^ 2 + s ^ 2 - 2 * r * s * t) ≠ 0
  have u : Set.uIcc (-1:ℝ) 1=Set.Icc (-1) 1 := by simp
  rw [arch e he (f:=fun t=>LG c t/√(r^2+s^2-2*r*s*t)) (.div (by fun_prop) (by fun_prop) q)]
  --> ⊢ r ^ 2 * s ^ 2 * ((∫ (t : ℝ) in -1..1, LG c t / √(r ^ 2 + s ^ 2 - 2 * r * s * t)) / 2) = Kr c r s
  have h := intervalIntegral.integral_comp_mul_deriv (a:=-1) (b:=1) (f:=fun t=>√(r^2+s^2-2*r*s*t)) (f':=fun t=> -(2*r*s*1)/(2*√(r^2+s^2-2*r*s*t))) (g:=fun w=>LG c ((r^2+s^2-w^2)/(2*r*s))) (fun t h=>(((hasDerivAt_id' t).const_mul _).const_sub _).sqrt (p t (u ▸ h)).ne') (.div (by fun_prop) (by fun_prop) fun t h=>mul_ne_zero two_ne_zero (q t (u ▸ h))) (by fun_prop)
  --> h : ∫ (x : ℝ) in -1..1, ((fun w => LG c ((r ^ 2 + s ^ 2 - w ^ 2) / (2 * r * s))) ∘ fun t => √(r ^ 2 + s ^ 2 - 2 * r * s * t)) x * (-(2 * r * s * 1) / (2 * √(r ^ 2 + s ^ 2 - 2 * r * s * x))) = ∫ (x : ℝ) in √(r ^ 2 + s ^ 2 - 2 * r * s * -1)..√(r ^ 2 + s ^ 2 - 2 * r * s * 1), LG c ((r ^ 2 + s ^ 2 - x ^ 2) / (2 * r * s))
  rw [intervalIntegral.integral_congr (g:=fun t=> -(r*s)*(LG c t/√(r^2+s^2-2*r*s*t))) (fun t h=>by
    --> t : ℝ;  h : t ∈ Set.uIcc (-1) 1
    --> ⊢ ((fun w => LG c ((r ^ 2 + s ^ 2 - w ^ 2) / (2 * r * s))) ∘ fun t => √(r ^ 2 + s ^ 2 - 2 * r * s * t)) t * (-(2 * r * s * 1) / (2 * √(r ^ 2 + s ^ 2 - 2 * r * s * t))) = (fun t => -(r * s) * (LG c t / √(r ^ 2 + s ^ 2 - 2 * r * s * t))) t
    simp only [comp_apply];rw [Real.sq_sqrt (p t (u ▸ h)).le,sub_sub_cancel,mul_div_cancel_left₀ _ (by positivity)];ring),intervalIntegral.integral_const_mul,show r^2+s^2-2*r*s* -1=(r+s)^2 by ring,show r^2+s^2-2*r*s*1=(r-s)^2 by ring,Real.sqrt_sq (by linarith),Real.sqrt_sq (by linarith),intervalIntegral.integral_symm (r-s)] at h
  --> h : -(r * s) * ∫ (x : ℝ) in -1..1, LG c x / √(r ^ 2 + s ^ 2 - 2 * r * s * x) = -∫ (x : ℝ) in r - s..r + s, …
  have : Kr c r s=r*s/2*∫ w in (r-s)..(r+s),LG c ((r^2+s^2-w^2)/(2*r*s)) := by
    unfold LG;rw [Kr,if_pos b,intervalIntegral.integral_finset_sum fun _ _=>ii,mul_sum]
    --> ⊢ ∑ k ∈ range 5, c k * (r * s ^ 2 * (s / r) ^ k) = ∑ i ∈ range 5, r * s / 2 * ∫ (x : ℝ) in r - s..r + s, c i * Le i ((r ^ 2 + s ^ 2 - x ^ 2) / (2 * r * s))
    exact sum_congr rfl fun k hk=>by rw [intervalIntegral.integral_const_mul,leg a b (mem_range.1 hk)];/-> k : ℕ;  hk : k ∈ range 5  ⊢ c k * (r * s ^ 2 * (s / r) ^ k) = r * s / 2 * (c k * (2 * s * (s / r) ^ k)) -/ ring
  rw [this];/-> ⊢ … = r * s / 2 * ∫ (w : ℝ) in r - s..r + s, LG c ((r ^ 2 + s ^ 2 - w ^ 2) / (2 * r * s)) -/ linear_combination (-r*s/2)*h
lemma ang (c) {e : Space} (he : ‖e‖=1) {r s : ℝ} (a : 0< s) (b : 0<r) (n : s≠r) : r^2*s^2*∫ v,LG c ⟪e,v⟫/‖r•e-s•v‖ ∂sg=Kr c r s+Kr c s r := by
  rw [sgc (g:=fun v=>LG c ⟪e,v⟫/√(r^2+s^2-2*r*s*⟪e,v⟫)) fun v h=>by
    --> v : Space;  h : ‖v‖ = 1
    --> ⊢ LG c ⟪e, v⟫ / ‖r • e - s • v‖ = LG c ⟪e, v⟫ / √(r ^ 2 + s ^ 2 - 2 * r * s * ⟪e, v⟫)
    rw [←Real.sqrt_sq (norm_nonneg (r•e-s•v)),norm_sub_sq_real];congr 2;simp [norm_smul,he,h,inner_smul_left,inner_smul_right];/-> ⊢ r ^ 2 - 2 * (s * (r * ⟪e, v⟫)) + s ^ 2 = r ^ 2 + s ^ 2 - 2 * r * s * ⟪e, v⟫ -/ ring]
  --> ⊢ r ^ 2 * s ^ 2 * ∫ (x : Space), LG c ⟪e, x⟫ / √(r ^ 2 + s ^ 2 - 2 * r * s * ⟪e, x⟫) ∂sg = Kr c r s + Kr c s r
  rcases n.lt_or_gt with h|h
  --> h : s < r
  · rw [ang0 c he a h];/-> ⊢ Kr c r s = Kr c r s + Kr c s r -/ simp [Kr,h.not_gt]
  --> h : r < s
  · rw [mul_comm (r^2),add_comm (r^2),mul_right_comm 2 r,ang0 c he b h];/-> ⊢ Kr c s r = Kr c r s + Kr c s r -/ simp [Kr,h.not_gt]
def m0 : Measure ℝ := volume.restrict (Set.Ioo 0 1)
lemma m0a : ∀ᵐ r ∂m0,0<r ∧ r<1 := ae_restrict_mem measurableSet_Ioo
instance : CS m0 where
  measure_univ := by simp [m0]
  k := ⟨Set.Icc 0 1,isCompact_Icc,m0a.mono fun _ h=>⟨h.1.le,h.2.le⟩⟩
lemma m0c {f g : ℝ → ℝ} (h : ∀ r,0<r → r<1 → f r=g r) : ∫ r,f r ∂m0=∫ r,g r ∂m0 := integral_congr_ae (m0a.mono fun r k=>h r k.1 k.2)
lemma m0p {ι : Type} (s : Finset ι) (a : ι → ℝ) (e : ι → ℕ) : ∫ r,∑ i∈s,a i*r^e i ∂m0=∑ i∈s,a i/(e i+1) := by
  rw [integral_finset_sum _ fun _ _=>cint];/-> ⊢ ∑ i ∈ s, ∫ (a_1 : ℝ), a i * a_1 ^ e i ∂m0 = ∑ i ∈ s, a i / (↑(e i) + 1) -/ simp [m0,ioo zero_le_one,div_eq_mul_inv]
lemma Kri (c) : Integrable (fun p : ℝ×ℝ=>Kr c p.1 p.2) (m0.prod m0) := by
  refine .of_bound (Measurable.ite (measurableSet_lt measurable_snd measurable_fst) (by fun_prop) measurable_const).aestronglyMeasurable (∑ k∈range 5,‖c k‖*(1*1^2*1^k)) ?_
  --> ⊢ ∀ᵐ (x : ℝ × ℝ) ∂m0.prod m0, ‖Kr c x.1 x.2‖ ≤ ∑ k ∈ range 5, ‖c k‖ * (1 * 1 ^ 2 * 1 ^ k)
  filter_upwards [Measure.quasiMeasurePreserving_fst.ae m0a,Measure.quasiMeasurePreserving_snd.ae m0a] with p ⟨a,b⟩ ⟨d,e⟩
  --> p : ℝ × ℝ;  a : 0 < p.1;  b : p.1 < 1;  d : 0 < p.2;  e : p.2 < 1
  --> ⊢ ‖Kr c p.1 p.2‖ ≤ ∑ k ∈ range 5, ‖c k‖ * (1 * 1 ^ 2 * 1 ^ k)
  unfold Kr;split_ifs with h
  --> h : p.2 < p.1
  --> ⊢ ‖∑ k ∈ range 5, c k * (p.1 * p.2 ^ 2 * (p.2 / p.1) ^ k)‖ ≤ ∑ k ∈ range 5, ‖c k‖ * (1 * 1 ^ 2 * 1 ^ k)
  · refine norm_sum_le_of_le _ fun k _=>?_
    --> k : ℕ;  x✝ : k ∈ range 5  ⊢ ‖c k * (p.1 * p.2 ^ 2 * (p.2 / p.1) ^ k)‖ ≤ ‖c k‖ * (1 * 1 ^ 2 * 1 ^ k)
    rw [norm_mul,Real.norm_of_nonneg (r:=_*_) (by positivity)];gcongr;/-> ⊢ p.2 / p.1 ≤ 1 -/ exact (div_le_one a).2 h.le
  --> h : ¬p.2 < p.1  ⊢ ‖0‖ ≤ ∑ k ∈ range 5, ‖c k‖ * (1 * 1 ^ 2 * 1 ^ k)
  · rw [norm_zero];/-> ⊢ 0 ≤ ∑ k ∈ range 5, ‖c k‖ * (1 * 1 ^ 2 * 1 ^ k) -/ positivity
def RI (c) (f g : ℝ → ℝ) := ∫ p,Kr c p.1 p.2*(f p.1*g p.2) ∂m0.prod m0
lemma RIp (c) (S : Finset ℕ) (a b : ℕ → ℝ) (e d : ℕ → ℕ) : RI c (fun r=>∑ i∈S,a i*r^e i) (fun r=>∑ i∈S,b i*r^d i)=∑ k∈range 5,c k*∑ i∈S,∑ j∈S,a i*b j/((d j+k+3)*(e i+d j+5)) := by
  rw [RI,integral_prod _ (imul (Kri c)),m0c (g:=fun r=>∑ z∈range 5×ˢS×ˢS,c z.1*a z.2.1*b z.2.2/(d z.2.2+z.1+3)*r^(e z.2.1+d z.2.2+4)),m0p]
  --> ⊢ ∑ i ∈ range 5 ×ˢ S ×ˢ S, c i.1 * a i.2.1 * b i.2.2 / (↑(d i.2.2) + ↑i.1 + 3) / (↑(e i.2.1 + d i.2.2 + 4) + 1) = …
  · simp only [sum_product,mul_sum];congr! 3;push_cast;field_simp;/-> x✝² : ℕ;  a✝² : x✝² ∈ range 5;  x✝¹ : ℕ;  a✝¹ : x✝¹ ∈ S;  x✝ : ℕ;  a✝ : x✝ ∈ S  ⊢ c x✝² * a x✝¹ * b x✝ * (↑(e x✝¹) + ↑(d x✝) + 5) = c x✝² * a x✝¹ * b x✝ * (↑(e x✝¹) + ↑(d x✝) + 4 + 1) -/ ring
  --> ⊢ ∀ (r : ℝ), 0 < r → r < 1 → ∫ (y : ℝ), Kr c (r, y).1 (r, y).2 * ((∑ i ∈ S, a i * (r, y).1 ^ e i) * ∑ i ∈ S, b i * (r, y).2 ^ d i) ∂m0 = ∑ z ∈ range 5 ×ˢ S ×ˢ S, c z.1 * a z.2.1 * b z.2.2 / (↑(d z.2.2) + ↑z.1 + 3) * r ^ (e z.2.1 + d z.2.2 + 4)
  intro r h g
  --> r : ℝ;  h : 0 < r;  g : r < 1
  have this (s : ℝ) : Kr c r s*((∑ i∈S,a i*r^e i)*∑ i∈S,b i*s^d i)=(Set.Iio r).indicator (fun s=>∑ z∈range 5×ˢS×ˢS,(c z.1*a z.2.1*b z.2.2*r^e z.2.1*r/r^z.1)*s^(d z.2.2+z.1+2)) s := by
    simp only [Kr,Set.indicator_apply,Set.mem_Iio];split_ifs
    --> h✝ : s < r  ⊢ (∑ k ∈ range 5, c k * (r * s ^ 2 * (s / r) ^ k)) * … = …
    · rw [sum_mul_sum S S,←sum_product',sum_mul_sum,←sum_product'];/-> ⊢ ∑ x ∈ range 5 ×ˢ S ×ˢ S, c x.1 * (r * s ^ 2 * (s / r) ^ x.1) * (a x.2.1 * r ^ e x.2.1 * (b x.2.2 * s ^ d x.2.2)) = … -/ exact sum_congr rfl fun _ _=>by rw [div_pow];/-> x✝¹ : ℕ × ℕ × ℕ;  x✝ : x✝¹ ∈ range 5 ×ˢ S ×ˢ S  ⊢ c x✝¹.1 * (r * s ^ 2 * (s ^ x✝¹.1 / r ^ x✝¹.1)) * (a x✝¹.2.1 * r ^ e x✝¹.2.1 * (b x✝¹.2.2 * s ^ d x✝¹.2.2)) = c x✝¹.1 * a x✝¹.2.1 * b x✝¹.2.2 * r ^ e x✝¹.2.1 * r / r ^ x✝¹.1 * s ^ (d x✝¹.2.2 + x✝¹.1 + 2) -/ ring
    --> h✝ : ¬s < r  ⊢ 0 * ((∑ i ∈ S, a i * r ^ e i) * ∑ i ∈ S, b i * s ^ d i) = 0
    · simp
  simp only [this]
  --> ⊢ ∫ (y : ℝ), (Set.Iio r).indicator (fun s => ∑ z ∈ range 5 ×ˢ S ×ˢ S, c z.1 * a z.2.1 * b z.2.2 * r ^ e z.2.1 * r / r ^ z.1 * s ^ (d z.2.2 + z.1 + 2)) y ∂m0 = …
  rw [m0,setIntegral_indicator measurableSet_Iio,Set.Ioo_inter_Iio,min_eq_right g.le,ioo h.le,intervalIntegral.integral_finset_sum fun _ _=>ii]
  --> ⊢ ∑ i ∈ range 5 ×ˢ S ×ˢ S, ∫ (x : ℝ) in 0..r, c i.1 * a i.2.1 * b i.2.2 * r ^ e i.2.1 * r / r ^ i.1 * x ^ (d i.2.2 + i.1 + 2) = …
  refine sum_congr rfl fun z _=>?_
  --> z : ℕ × ℕ × ℕ;  x✝ : z ∈ range 5 ×ˢ S ×ˢ S
  --> ⊢ ∫ (x : ℝ) in 0..r, c z.1 * a z.2.1 * b z.2.2 * r ^ e z.2.1 * r / r ^ z.1 * x ^ (d z.2.2 + z.1 + 2) = …
  rw [intervalIntegral.integral_const_mul,integral_pow,zero_pow (by omega)];push_cast;field_simp;/-> ⊢ … * (r ^ (d z.2.2 + z.1 + 2 + 1) - 0) * (↑(d z.2.2) + ↑z.1 + 3) = c z.1 * a z.2.1 * b z.2.2 * r ^ z.1 * (↑(d z.2.2) + ↑z.1 + 2 + 1) * r ^ (e z.2.1 + d z.2.2 + 4) -/ ring
lemma Ra0 (a) : 0<Ra a := by unfold Ra;/-> ⊢ 0 < if a = 0 then 1.93 else 2.298 -/ split_ifs <;> norm_num
def pt (a) (r : ℝ) (v : Space) := Ra a•r•v+Nu a
lemma ptn (a) {r v} (h : 0<r) (g : ‖v‖=1) : ‖pt a r v-Nu a‖=Ra a*r := by simp [pt,norm_smul,g,abs_of_pos h,abs_of_pos (Ra0 a)]
def ka (a : ℕ) : ℝ := (cc:ℝ)*Ra a^3*cP
lemma ka0 (a) : 0<ka a := by have := cc0;have := Ra0 a;have := cP0;unfold ka;/-> this✝¹ : 0 < cc;  this✝ : 0 < Ra a;  this : 0 < cP  ⊢ 0 < ↑cc * Ra a ^ 3 * cP -/ positivity
lemma breg {a x} (h : ‖x-Nu a‖≤Ra a+0.01) : x∈region := by
  have k (i) := abs_le.1 ((PiLp.norm_apply_le (x-Nu a) i).trans h)
  --> k : ∀ (i : Fin 3), -(Ra a + 1e-2) ≤ (x - Nu a).ofLp i ∧ (x - Nu a).ofLp i ≤ Ra a + 1e-2
  have u := k 0;have v := k 1;have w := k 2
  --> u : -(Ra a + 1e-2) ≤ (x - Nu a).ofLp 0 ∧ (x - Nu a).ofLp 0 ≤ Ra a + 1e-2
  --> v : -(Ra a + 1e-2) ≤ (x - Nu a).ofLp 1 ∧ (x - Nu a).ofLp 1 ≤ Ra a + 1e-2
  --> w : -(Ra a + 1e-2) ≤ (x - Nu a).ofLp 2 ∧ (x - Nu a).ofLp 2 ≤ Ra a + 1e-2
  by_cases z : a=0 <;> simp [Nu,Ra,z] at u v w <;> refine ⟨?_,?_,?_⟩ <;> rw [abs_lt] <;> constructor <;> linarith [u.1,u.2,v.1,v.2,w.1,w.2]
lemma pol (a) {f : Space → ℝ} (h : Integrable f m3) (z : ∀ x,Ra a≤‖x-Nu a‖ → f x=0) : ∫ x,f x ∂m3=ka a*∫ r,r^2*∫ v,f (pt a r v) ∂sg ∂m0 := by
  have R := Ra0 a
  --> R : 0 < Ra a
  have k (x) (g : x∉cube) : f x=0 := z x (by by_contra! h;/-> x : Space;  g : x ∉ cube;  h : ‖x - Nu a‖ < Ra a  ⊢ False -/ exact g (regc (breg (a:=a) (by linarith))))
  rw [m3e,ENNReal.smul_def,integrable_smul_measure (by simpa using cc0.ne') (by simp)] at h
  --> h : Integrable f (volume.restrict cube)
  have e := polar (((IntegrableOn.integrable_of_forall_notMem_eq_zero h k).comp_add_right (Nu a)).comp_smul R.ne')
  --> e : ∫ (x : Space), f (Ra a • x + Nu a) = cP * ∫ (r : ℝ) in Set.Ioi 0, r ^ 2 * ∫ (x : Space), f (Ra a • r • x + Nu a) ∂sg
  rw [Measure.integral_comp_smul volume (fun x=>f (x+Nu a)),integral_add_right_eq_self,setIntegral_eq_of_subset_of_forall_diff_eq_zero (s:=Set.Ioo 0 1) measurableSet_Ioi Set.Ioo_subset_Ioi_self] at e
  --> e : |(Ra a ^ Module.finrank ℝ Space)⁻¹| • ∫ (x : Space), f x = cP * ∫ (x : ℝ) in Set.Ioo 0 1, x ^ 2 * ∫ (x_1 : Space), f (Ra a • x • x_1 + Nu a) ∂sg
  · rw [m3e,integral_smul_nnreal_measure,setIntegral_eq_integral_of_forall_compl_eq_zero k,ka,mul_assoc];unfold pt m0
    --> ⊢ cc • ∫ (x : Space), f x ∂volume = ↑cc * Ra a ^ 3 * (cP * ∫ (r : ℝ) in Set.Ioo 0 1, r ^ 2 * ∫ (v : Space), f (Ra a • r • v + Nu a) ∂sg ∂volume)
    rw [←e];simp [abs_of_pos R,NNReal.smul_def];/-> ⊢ ↑cc * ∫ (x : Space), f x ∂volume = ↑cc * Ra a ^ 3 * ((Ra a ^ 3)⁻¹ * ∫ (x : Space), f x) -/ field_simp
  --> e : |(Ra a ^ Module.finrank ℝ Space)⁻¹| • ∫ (x : Space), f x = …
  --> ⊢ ∀ x ∈ Set.Ioi 0 \ Set.Ioo 0 1, x ^ 2 * ∫ (x_1 : Space), f (Ra a • x • x_1 + Nu a) ∂sg = 0
  rintro r ⟨p,q⟩
  --> r : ℝ;  p : r ∈ Set.Ioi 0;  q : r ∉ Set.Ioo 0 1
  --> ⊢ r ^ 2 * ∫ (x : Space), f (Ra a • r • x + Nu a) ∂sg = 0
  rw [sgc (g:=fun _=>0) fun v hv=>z (Ra a•r•v+Nu a) (by rw [←pt,ptn a p hv];exact le_mul_of_one_le_right R.le (not_lt.1 fun h=>q ⟨p,h⟩))];/-> ⊢ r ^ 2 * ∫ (x : Space), 0 ∂sg = 0 -/ simp
lemma polr (a) {f : Space → ℝ} (g : ℝ → ℝ) (h : Integrable f m3) (z : ∀ x,Ra a≤‖x-Nu a‖ → f x=0) (e : ∀ r v,0<r → r<1 → ‖v‖=1 → ka a*(r^2*f (pt a r v))=g r) : ∫ x,f x ∂m3=∫ r,g r ∂m0 := by
  rw [pol a h z];simp only [←integral_const_mul];/-> ⊢ ∫ (a_1 : ℝ), ∫ (a_2 : Space), ka a * (a_1 ^ 2 * f (pt a a_1 a_2)) ∂sg ∂m0 = ∫ (r : ℝ), g r ∂m0 -/ exact m0c fun r p q=>by rw [sgc fun v=>e r v p q];/-> r : ℝ;  p : 0 < r;  q : r < 1  ⊢ ∫ (x : Space), g r ∂sg = g r -/ simp
lemma potl (a c) {f : Space → ℝ} (g : ℝ → ℝ) (h : Continuous f) (z : ∀ x,Ra a≤‖x-Nu a‖ → f x=0) {r e} (hr : 0<r) (he : ‖e‖=1) (k : ∀ s v,0< s → s<1 → ‖v‖=1 → f (pt a s v)=g s*LG c ⟪e,v⟫) : ∫ y,1/‖pt a r e-y‖*f y ∂m3=ka a/Ra a/r^2*∫ s,(Kr c r s+Kr c s r)*g s ∂m0 := by
  have R := Ra0 a
  --> R : 0 < Ra a
  have I : Integrable (fun y=>1/‖pt a r e-y‖) m3 := by simp only [m3e,one_div,norm_sub_rev (pt a r e)];/-> ⊢ Integrable (fun y => ‖y - pt a r e‖⁻¹) (cc • volume.restrict cube) -/ exact Integrable.smul_measure_nnreal ((cloc _).integrableOn_isCompact cubec)
  rw [pol a (imul I) fun x h=>by simp [z x h],←integral_const_mul,←integral_const_mul]
  --> ⊢ ∫ (a_1 : ℝ), ka a * (a_1 ^ 2 * ∫ (v : Space), 1 / ‖pt a r e - pt a a_1 v‖ * f (pt a a_1 v) ∂sg) ∂m0 = ∫ (a_1 : ℝ), ka a / Ra a / r ^ 2 * ((Kr c r a_1 + Kr c a_1 r) * g a_1) ∂m0
  apply integral_congr_ae
  --> ⊢ (fun a_1 => …) =ᵐ[m0] fun a_1 => …
  filter_upwards [m0a,show ∀ᵐ s ∂m0,s≠r from ae_restrict_of_ae (volume.ae_ne r)] with s ⟨p,q⟩ n
  --> s : ℝ;  p : 0 < s;  q : s < 1;  n : s ≠ r
  --> ⊢ ka a * (s ^ 2 * ∫ (v : Space), 1 / ‖pt a r e - pt a s v‖ * f (pt a s v) ∂sg) = ka a / Ra a / r ^ 2 * ((Kr c r s + Kr c s r) * g s)
  rw [←ang c he p hr n,sgc (g:=fun v=>g s/Ra a*(LG c ⟪e,v⟫/‖r•e-s•v‖)),integral_const_mul]
  --> ⊢ ka a * (s ^ 2 * (g s / Ra a * ∫ (a : Space), LG c ⟪e, a⟫ / ‖r • e - s • a‖ ∂sg)) = ka a / Ra a / r ^ 2 * ((r ^ 2 * s ^ 2 * ∫ (v : Space), LG c ⟪e, v⟫ / ‖r • e - s • v‖ ∂sg) * g s)
  · field_simp
  --> ⊢ ∀ (x : Space), ‖x‖ = 1 → 1 / ‖pt a r e - pt a s x‖ * f (pt a s x) = g s / Ra a * (LG c ⟪e, x⟫ / ‖r • e - s • x‖)
  intro v hv;rw [k s v p q hv,pt,pt,add_sub_add_right_eq_sub,←smul_sub,norm_smul,Real.norm_of_nonneg R.le];/-> v : Space;  hv : ‖v‖ = 1  ⊢ 1 / (Ra a * ‖r • e - s • v‖) * (g s * LG c ⟪e, v⟫) = g s / Ra a * (LG c ⟪e, v⟫ / ‖r • e - s • v‖) -/ ring
lemma Cbp (a c) (F : Space → Space → ℝ) (f g : ℝ → ℝ) (N : ℝ) (C : Continuous fun p : Space×Space=>F p.1 p.2) (cf : Continuous f) (cg : Continuous g) (z : ∀ x y,Ra a≤‖x-Nu a‖ → F x y=0 ∧ F y x=0) (k : ∀ r e s v,0<r → r<1 → ‖e‖=1 → 0< s → s<1 → ‖v‖=1 → F (pt a r e) (pt a s v)=f r*g s*(N/ka a^2)*LG c ⟪e,v⟫) : Cb F=(RI c f g+RI c g f)*N/Ra a := by
  have I := imul (Kri c) (g:=fun p=>f p.1*g p.2)
  --> I : Integrable (fun x => Kr c x.1 x.2 * (f x.1 * g x.2)) (m0.prod m0)
  have J := (imul (Kri c) (g:=fun p=>g p.1*f p.2)).swap
  --> J : Integrable ((fun x => Kr c x.1 x.2 * (g x.1 * f x.2)) ∘ Prod.swap) (m0.prod m0)
  rw [RI,RI,←integral_prod_swap (fun p : ℝ×ℝ=>Kr c p.1 p.2*(g p.1*f p.2)),←integral_add I (by exact J),integral_prod _ (by exact I.add J),Cb,integral_prod _ (imul c2i C),pol a (imul c2i C).integral_prod_left fun x h=>by simp [z x _ h],←integral_const_mul,←integral_mul_const,←integral_div]
  --> ⊢ ∫ (a_1 : ℝ), ka a * (a_1 ^ 2 * ∫ (v : Space), ∫ (y : Space), 1 / ‖(pt a a_1 v, y).1 - (pt a a_1 v, y).2‖ * F (pt a a_1 v, y).1 (pt a a_1 v, y).2 ∂m3 ∂sg) ∂m0 = ∫ (a_1 : ℝ), (∫ (y : ℝ), Kr c (a_1, y).1 (a_1, y).2 * (f (a_1, y).1 * g (a_1, y).2) + Kr c (a_1, y).swap.1 (a_1, y).swap.2 * (g (a_1, y).swap.1 * f (a_1, y).swap.2) ∂m0) * N / Ra a ∂m0
  refine m0c fun r p q=>?_
  --> r : ℝ;  p : 0 < r;  q : r < 1
  --> ⊢ ka a * (r ^ 2 * ∫ (v : Space), ∫ (y : Space), 1 / ‖(pt a r v, y).1 - (pt a r v, y).2‖ * F (pt a r v, y).1 (pt a r v, y).2 ∂m3 ∂sg) = (∫ (y : ℝ), Kr c (r, y).1 (r, y).2 * (f (r, y).1 * g (r, y).2) + Kr c (r, y).swap.1 (r, y).swap.2 * (g (r, y).swap.1 * f (r, y).swap.2) ∂m0) * N / Ra a
  dsimp only
  --> ⊢ ka a * (r ^ 2 * ∫ (v : Space), ∫ (y : Space), 1 / ‖pt a r v - y‖ * F (pt a r v) y ∂m3 ∂sg) = (∫ (y : ℝ), Kr c r y * (f r * g y) + … ∂m0) * N / Ra a
  rw [sgc fun e he=>potl a c (f:=F (pt a r e)) (fun s=>f r*g s*(N/ka a^2)) (C.comp (.prodMk_right _)) (fun x h=>(z x _ h).2) p he fun s v=>k r e s v p q he,integral_const]
  --> ⊢ ka a * (r ^ 2 * sg.real Set.univ • (ka a / Ra a / r ^ 2 * ∫ (s : ℝ), (Kr c r s + Kr c s r) * (f r * g s * (N / ka a ^ 2)) ∂m0)) = …
  simp only [probReal_univ,one_smul];simp only [←integral_const_mul,←integral_mul_const,←integral_div]
  --> ⊢ ∫ (a_1 : ℝ), ka a * (r ^ 2 * (ka a / Ra a / r ^ 2 * ((Kr c r a_1 + Kr c a_1 r) * (f r * g a_1 * (N / ka a ^ 2))))) ∂m0 = ∫ (a_1 : ℝ), (Kr c r a_1 * (f r * g a_1) + Kr c (r, a_1).swap.1 (r, a_1).swap.2 * (g (r, a_1).swap.1 * f (r, a_1).swap.2)) * N / Ra a ∂m0
  congr 1;ext s;have := ka0 a;dsimp;/-> s : ℝ;  this : 0 < ka a  ⊢ ka a * (r ^ 2 * (ka a / Ra a / r ^ 2 * ((Kr c r s + Kr c s r) * (f r * g s * (N / ka a ^ 2))))) = (Kr c r s * (f r * g s) + Kr c s r * (g s * f r)) * N / Ra a -/ field_simp
lemma LG0 (t) : LG (co 0 0) t=1 := by simp [LG,co,Le]
lemma newt (a) {f : Space → ℝ} (g : ℝ → ℝ) (h : Continuous f) (z : ∀ x,Ra a≤‖x-Nu a‖ → f x=0) (k : ∀ s v,0< s → s<1 → ‖v‖=1 → f (pt a s v)=g s) {x} (hx : Ra a≤‖x-Nu a‖) : ∫ y,1/‖x-y‖*f y ∂m3=(∫ y,f y ∂m3)/‖x-Nu a‖ := by
  have R := Ra0 a
  --> R : 0 < Ra a
  have d := R.trans_le hx
  --> d : 0 < ‖x - Nu a‖
  have e := potl a (co 0 0) g h z (e:=‖x-Nu a‖⁻¹•(x-Nu a)) (div_pos d R) (by simp [norm_smul,d.ne']) (by simpa only [LG0,mul_one] using k)
  --> e : ∫ (y : Space), 1 / ‖pt a (‖x - Nu a‖ / Ra a) (‖x - Nu a‖⁻¹ • (x - Nu a)) - y‖ * f y ∂m3 = ka a / Ra a / (‖x - Nu a‖ / Ra a) ^ 2 * ∫ (s : ℝ), (Kr (co 0 0) (‖x - Nu a‖ / Ra a) s + Kr (co 0 0) s (‖x - Nu a‖ / Ra a)) * g s ∂m0
  rw [pt,smul_smul,smul_smul,show Ra a*(‖x-Nu a‖/Ra a)*‖x-Nu a‖⁻¹=1 by field_simp,one_smul,sub_add_cancel] at e
  --> e : ∫ (y : Space), 1 / ‖x - y‖ * f y ∂m3 = …
  rw [e,polr a (fun r=>ka a*(r^2*g r)) (cint h) z fun r v p q w=>by rw [k r v p q w],←integral_const_mul,←integral_div]
  --> ⊢ ∫ (a_1 : ℝ), ka a / Ra a / (‖x - Nu a‖ / Ra a) ^ 2 * ((Kr (co 0 0) (‖x - Nu a‖ / Ra a) a_1 + Kr (co 0 0) a_1 (‖x - Nu a‖ / Ra a)) * g a_1) ∂m0 = ∫ (a_1 : ℝ), ka a * (a_1 ^ 2 * g a_1) / ‖x - Nu a‖ ∂m0
  refine m0c fun s p q=>?_
  --> s : ℝ;  p : 0 < s;  q : s < 1
  --> ⊢ … * ((Kr (co 0 0) (‖x - Nu a‖ / Ra a) s + Kr (co 0 0) s (‖x - Nu a‖ / Ra a)) * g s) = ka a * (s ^ 2 * g s) / ‖x - Nu a‖
  have := q.trans_le ((one_le_div R).2 hx)
  --> this : s < ‖x - Nu a‖ / Ra a
  simp [Kr,this,this.not_gt,co];/-> ⊢ ka a / Ra a / (‖x - Nu a‖ / Ra a) ^ 2 * (‖x - Nu a‖ / Ra a * s ^ 2 * g s) = ka a * (s ^ 2 * g s) / ‖x - Nu a‖ -/ field_simp
end
noncomputable section
open Finset Function Numerics
open scoped RealInnerProductSpace
def ms (l : ℕ) : Finset (Fin 9) := {m | ll m=l}
lemma ls3 (p) : ls p<3 := by unfold ls;/-> ⊢ (if p % 6 < 3 then 0 else if p % 6 < 5 then 1 else 2) < 3 -/ split_ifs <;> omega
lemma ms0 : ms 0={0} ∧ ms 1={1,2,3} ∧ ms 2={4,5,6,7,8} := by decide
lemma Yh (m) (r : ℝ) (v) : ev (Y m) (r•v)=r^ll m*ev (Y m) v := by fin_cases m <;> simp [Y,yp,mn,ll,-mul_eq_mul_left_iff] <;> ring
lemma Yadd {l} (h : l<3) {u v : Space} (a : ‖u‖=1) (b : ‖v‖=1) : ∑ m∈ms l,ev (Y m) u*ev (Y m) v=Le l ⟪u,v⟫ := by
  have e (m) : ev (Y m) u*ev (Y m) v=√(nu m)^2*(ev (yp m) u*ev (yp m) v) := by simp [Y];/-> ⊢ √(nu m) * (ev (yp m)) u * (√(nu m) * (ev (yp m)) v) = √(nu m) ^ 2 * ((ev (yp m)) u * (ev (yp m)) v) -/ ring
  have k : ‖u‖^2*‖v‖^2=1 := by simp [a,b]
  rw [nsq,nsq] at k
  --> k : (u.ofLp 0 ^ 2 + u.ofLp 1 ^ 2 + u.ofLp 2 ^ 2) * (v.ofLp 0 ^ 2 + v.ofLp 1 ^ 2 + v.ofLp 2 ^ 2) = 1
  simp only [e,Real.sq_sqrt (nu0 _).le,inn]
  --> ⊢ ∑ x ∈ ms l, nu x * ((ev (yp x)) u * (ev (yp x)) v) = Le l (u.ofLp 0 * v.ofLp 0 + u.ofLp 1 * v.ofLp 1 + u.ofLp 2 * v.ofLp 2)
  interval_cases l <;> simp [ms0,nu,yp,mn,Le] <;> linarith
lemma Ygr {l} (h : l<3) (u : Space) (A B : ℝ) : ‖u‖^2*∑ m∈ms l,∑ k,(A*u k*ev (Y m) u+B*ev (MvPolynomial.pderiv k (Y m)) u)^2=(2*l+1)*(‖u‖^2)^l*((A*‖u‖^2+l*B)^2+l*(l+1)*B^2) := by
  have e (m k) : (A*u k*ev (Y m) u+B*ev (MvPolynomial.pderiv k (Y m)) u)^2=√(nu m)^2*(A*u k*ev (yp m) u+B*ev (MvPolynomial.pderiv k (yp m)) u)^2 := by simp [Y];/-> ⊢ (A * u.ofLp k * (√(nu m) * (ev (yp m)) u) + B * (√(nu m) * …)) ^ 2 = √(nu m) ^ 2 * (A * u.ofLp k * (ev (yp m)) u + B * (ev ((MvPolynomial.pderiv k) (yp m))) u) ^ 2 -/ ring
  simp only [e,Real.sq_sqrt (nu0 _).le,nsq]
  --> ⊢ (u.ofLp 0 ^ 2 + u.ofLp 1 ^ 2 + u.ofLp 2 ^ 2) * ∑ x ∈ ms l, ∑ x_1, nu x * (A * u.ofLp x_1 * (ev (yp x)) u + B * (ev ((MvPolynomial.pderiv x_1) (yp x))) u) ^ 2 = (2 * ↑l + 1) * (u.ofLp 0 ^ 2 + u.ofLp 1 ^ 2 + u.ofLp 2 ^ 2) ^ l * ((A * (u.ofLp 0 ^ 2 + u.ofLp 1 ^ 2 + u.ofLp 2 ^ 2) + ↑l * B) ^ 2 + ↑l * (↑l + 1) * B ^ 2)
  interval_cases l <;> simp [ms0,nu,yp,mn,Fin.sum_univ_three] <;> ring
def Pq (p) (q : ℝ) := ∑ i∈range 400,pc p i*q^i
def Dq (p) (q : ℝ) := ∑ i∈range 400,pc p i*(i*q^(i-1))
def Rd (p) (r : ℝ) := r^ls p*Pq p (r^2)
def RR (p q) (r : ℝ) := ∑ i∈range 800,cv p q i*r^ee p q i
@[fun_prop] lemma RRc (p q) : Continuous (RR p q) := continuous_finset_sum _ fun _ _=>continuous_const.mul (continuous_pow _)
lemma RRe (p q r) : RR p q r=Rd p r*Rd q r := by
  have k (N : ℕ) : ∑ n∈range (2*N),(∑ i∈range N,if i≤n ∧ n-i<N then pc p i*pc q (n-i) else 0)*r^ee p q n=(r^ls p*∑ i∈range N,pc p i*(r^2)^i)*(r^ls q*∑ i∈range N,pc q i*(r^2)^i) := by
    rw [mul_sum,mul_sum,sum_mul_sum];simp only [sum_mul,ite_mul,zero_mul];rw [sum_comm]
    --> ⊢ (∑ y ∈ range N, ∑ x ∈ range (2 * N), if y ≤ x ∧ x - y < N then pc p y * pc q (x - y) * r ^ ee p q x else 0) = ∑ i ∈ range N, ∑ j ∈ range N, r ^ ls p * (pc p i * (r ^ 2) ^ i) * (r ^ ls q * (pc q j * (r ^ 2) ^ j))
    refine sum_congr rfl fun i hi=>?_
    --> i : ℕ;  hi : i ∈ range N
    --> ⊢ (∑ x ∈ range (2 * N), if i ≤ x ∧ x - i < N then pc p i * pc q (x - i) * r ^ ee p q x else 0) = …
    rw [←sum_filter];symm;rw [mem_range] at hi
    --> hi : i < N  ⊢ … = ∑ a ∈ range (2 * N) with i ≤ a ∧ a - i < N, pc p i * pc q (a - i) * r ^ ee p q a
    refine sum_nbij' (·+i) (·-i) (by simp;omega) (by simp) (by simp) (by simp;omega) fun j _=>?_
    --> j : ℕ;  x✝ : j ∈ range N  ⊢ … = pc p i * pc q (j + i - i) * r ^ ee p q (j + i)
    simp only [ee,Nat.add_sub_cancel];/-> ⊢ … = pc p i * pc q j * r ^ (ls p + ls q + 2 * (j + i)) -/ ring
  exact k 400
lemma mome (p k) : ∫ r,r^k*RR p p r ∂m0=mom p k := by
  simp only [RR,mul_sum,mul_left_comm (_^k),←pow_add,m0p,mom,Nat.cast_add,add_comm (k:ℝ)]
lemma kine (p) : ∫ r,(r^2)^ls p*((2*Dq p (r^2)*r^2+ls p*Pq p (r^2))^2+ls p*(ls p+1)*Pq p (r^2)^2) ∂m0=kin p := by
  have e (q : ℝ) : 2*Dq p q*q+ls p*Pq p q=∑ i∈range 400,pc p i*(ls p+2*i)*q^i := by
    simp only [Dq,Pq,mul_sum,sum_mul,←sum_add_distrib];refine sum_congr rfl fun i _=>?_
    --> i : ℕ;  x✝ : i ∈ range 400
    --> ⊢ 2 * (pc p i * (↑i * q ^ (i - 1))) * q + ↑(ls p) * (pc p i * q ^ i) = pc p i * (↑(ls p) + 2 * ↑i) * q ^ i
    cases i <;> simp <;> ring
  simp only [e];unfold Pq kin;generalize range 400=S
  --> S : Finset ℕ
  --> ⊢ ∫ (r : ℝ), (r ^ 2) ^ ls p * ((∑ i ∈ S, pc p i * (↑(ls p) + 2 * ↑i) * (r ^ 2) ^ i) ^ 2 + ↑(ls p) * (↑(ls p) + 1) * (∑ i ∈ S, pc p i * (r ^ 2) ^ i) ^ 2) ∂m0 = ∑ i ∈ S, ∑ j ∈ S, pc p i * pc p j * (↑(ls p + 2 * i) * ↑(ls p + 2 * j) + ↑(ls p) * (↑(ls p) + 1)) / (↑(ls p + 2 * i) + ↑(ls p + 2 * j) + 1)
  rw [m0c (g:=fun r=>∑ z∈S×ˢS,pc p z.1*pc p z.2*((ls p+2*z.1)*(ls p+2*z.2)+ls p*(ls p+1))*r^((ls p+2*z.1)+(ls p+2*z.2))),m0p]
  --> ⊢ ∑ i ∈ S ×ˢ S, pc p i.1 * pc p i.2 * ((↑(ls p) + 2 * ↑i.1) * (↑(ls p) + 2 * ↑i.2) + ↑(ls p) * (↑(ls p) + 1)) / (↑(ls p + 2 * i.1 + (ls p + 2 * i.2)) + 1) = …
  · simp [sum_product]
  --> ⊢ ∀ (r : ℝ), 0 < r → r < 1 → … = ∑ z ∈ S ×ˢ S, pc p z.1 * pc p z.2 * ((↑(ls p) + 2 * ↑z.1) * (↑(ls p) + 2 * ↑z.2) + ↑(ls p) * (↑(ls p) + 1)) * r ^ (ls p + 2 * z.1 + (ls p + 2 * z.2))
  intro r _ _
  --> r : ℝ;  a✝¹ : 0 < r;  a✝ : r < 1
  rw [sq (Finset.sum _ _),sq (Finset.sum _ _),sum_mul_sum,sum_mul_sum]
  --> ⊢ (r ^ 2) ^ ls p * (∑ i ∈ S, ∑ j ∈ S, … * (pc p j * (↑(ls p) + 2 * ↑j) * (r ^ 2) ^ j) + ↑(ls p) * (↑(ls p) + 1) * ∑ i ∈ S, ∑ j ∈ S, pc p i * (r ^ 2) ^ i * (pc p j * (r ^ 2) ^ j)) = …
  simp only [mul_sum,←sum_add_distrib,sum_product];congr! 2;/-> a✝¹ : x✝¹ ∈ S;  a✝ : x✝ ∈ S  ⊢ (r ^ 2) ^ ls p * (pc p x✝¹ * (↑(ls p) + 2 * ↑x✝¹) * (r ^ 2) ^ x✝¹ * (pc p x✝ * (↑(ls p) + 2 * ↑x✝) * (r ^ 2) ^ x✝) + ↑(ls p) * (↑(ls p) + 1) * (pc p x✝¹ * (r ^ 2) ^ x✝¹ * (pc p x✝ * (r ^ 2) ^ x✝))) = pc p x✝¹ * pc p x✝ * ((↑(ls p) + 2 * ↑x✝¹) * (↑(ls p) + 2 * ↑x✝) + ↑(ls p) * (↑(ls p) + 1)) * r ^ (ls p + 2 * x✝¹ + (ls p + 2 * x✝)) -/ ring
def uv (a) (x : Space) := (Ra a)⁻¹•(x-Nu a)
lemma uvp (a r v) : uv a (pt a r v)=r•v := by simp [uv,pt,(Ra0 a).ne']
lemma nrv {r : ℝ} {v : Space} (h : ‖v‖=1) : ‖r•v‖^2=r^2 := by simp [norm_smul,h]
lemma mr1 {r : ℝ} (a : 0<r) (b : r<1) : min (r^2) 1=r^2 := min_eq_left (by nlinarith)
def No (p) := √(1/(ka (p/6)*mom p 2))
def orb (p m x) := No p*(Pq p (min (‖uv (p/6) x‖^2) 1)*ev (Y m) (uv (p/6) x))
@[fun_prop] lemma orbc (p m) : Continuous (orb p m) := by unfold orb Pq uv;/-> ⊢ Continuous fun x => No p * ((∑ i ∈ range 400, pc p i * min (‖(Ra (p / 6))⁻¹ • (x - Nu (p / 6))‖ ^ 2) 1 ^ i) * (ev (Y m)) ((Ra (p / 6))⁻¹ • (x - Nu (p / 6)))) -/ fun_prop
lemma orbp {p m r v} (h : m∈ms (ls p)) (a : 0<r) (b : r<1) (c : ‖v‖=1) : orb p m (pt (p/6) r v)=No p*Rd p r*ev (Y m) v := by
  rw [orb,uvp,nrv c,mr1 a b,Yh,(mem_filter.1 h).2,Rd];/-> ⊢ No p * (Pq p (r ^ 2) * (r ^ ls p * (ev (Y m)) v)) = No p * (r ^ ls p * Pq p (r ^ 2)) * (ev (Y m)) v -/ ring
def ga (p x y) := ∑ m∈ms (ls p),orb p m x*orb p m y
lemma far {p q} (a : p<11) (b : q<11) (h : p/6≠q/6) : ‖Nu (p/6)-Nu (q/6)‖=4.228 ∧ Ra (p/6)+Ra (q/6)=4.228 := by
  refine ⟨by rw [Nd (by omega) (by omega),if_neg h],?_⟩
  --> ⊢ Ra (p / 6) + Ra (q / 6) = 4.228
  unfold Ra;/-> ⊢ ((if p / 6 = 0 then 1.93 else 2.298) + if q / 6 = 0 then 1.93 else 2.298) = 4.228 -/ split_ifs <;> first | omega | norm_num
lemma far2 {p q} (a : p<11) (b : q<11) (h : p/6≠q/6) (x) : Ra (p/6)≤‖x-Nu (p/6)‖ ∨ Ra (q/6)≤‖x-Nu (q/6)‖ := by
  obtain ⟨c,d⟩ := far a b h
  --> c : ‖Nu (p / 6) - Nu (q / 6)‖ = 4.228;  d : Ra (p / 6) + Ra (q / 6) = 4.228
  have := dist_triangle_left (Nu (p/6)) (Nu (q/6)) x
  --> this : dist (Nu (p / 6)) (Nu (q / 6)) ≤ dist x (Nu (p / 6)) + dist x (Nu (q / 6))
  simp only [dist_eq_norm] at this;by_contra! k;/-> this : ‖Nu (p / 6) - Nu (q / 6)‖ ≤ ‖x - Nu (p / 6)‖ + ‖x - Nu (q / 6)‖;  k : ‖x - Nu (p / 6)‖ < Ra (p / 6) ∧ ‖x - Nu (q / 6)‖ < Ra (q / 6)  ⊢ False -/ linarith [k.1,k.2]
lemma c1i (a) : Integrable (fun x : Space=>1/‖x-a‖) m3 := by simp only [m3e,one_div];/-> ⊢ Integrable (fun x => ‖x - a‖⁻¹) (cc • volume.restrict cube) -/ exact Integrable.smul_measure_nnreal ((cloc _).integrableOn_isCompact cubec)
section
variable (H : Facts) {p : ℕ} (hp : p<11)
include H hp
lemma fp : 0< mom p 2 ∧ Pq p 1=0 ∧ Dq p 1=0 := by simpa only [Pq,Dq,one_pow,mul_one] using H.2.2.2.2.2.2.2.2.2.2.2.2.1 p hp
lemma No2 : No p^2=1/(ka (p/6)*mom p 2) := Real.sq_sqrt (one_div_pos.2 (mul_pos (ka0 _) (fp H hp).1)).le
lemma Pqd (q : ℝ) : HasDerivAt (fun q=>Pq p (min q 1)) (Dq p (min q 1)) q := by
  have d : HasDerivAt (Pq p) (Dq p q) q := HasDerivAt.fun_sum fun i _=>(hasDerivAt_pow i q).const_mul _
  have a (h : q≤1) : HasDerivWithinAt (fun q=>Pq p (min q 1)) (Dq p (min q 1)) (Set.Iic 1) q := by
    rw [min_eq_left h];/-> ⊢ HasDerivWithinAt (fun q => Pq p (min q 1)) (Dq p q) (Set.Iic 1) q -/ exact d.hasDerivWithinAt.congr_of_mem (fun x k=>by rw [min_eq_left k]) h
  have b (h : 1≤q) : HasDerivWithinAt (fun q=>Pq p (min q 1)) (Dq p (min q 1)) (Set.Ici 1) q := by
    rw [min_eq_right h,(fp H hp).2.2];/-> ⊢ HasDerivWithinAt (fun q => Pq p (min q 1)) 0 (Set.Ici 1) q -/ exact (hasDerivWithinAt_const q _ (Pq p 1)).congr_of_mem (fun x k=>by rw [min_eq_right k]) h
  rcases lt_trichotomy q 1 with h|h|h
  --> h : q < 1
  · exact (a h.le).hasDerivAt (Iic_mem_nhds h)
  --> h : q = 1
  · simpa using (a h.le).union (b h.ge)
  --> h : 1 < q
  · exact (b h.le).hasDerivAt (Ici_mem_nhds h)
lemma orbd (m) : ContDiff ℝ 1 (orb p m) := by
  have : ContDiff ℝ 1 fun q=>Pq p (min q 1) := contDiff_one_iff_deriv.2 ⟨fun q=>(Pqd H hp q).differentiableAt,by rw [deriv_eq (Pqd H hp)];unfold Dq;/-> ⊢ Continuous fun x => ∑ i ∈ range 400, pc p i * (↑i * min x 1 ^ (i - 1)) -/ fun_prop⟩
  have u : ContDiff ℝ 1 (uv (p/6)) := by unfold uv;/-> ⊢ ContDiff ℝ 1 fun x => (Ra (p / 6))⁻¹ • (x - Nu (p / 6)) -/ fun_prop
  exact contDiff_const.mul ((this.comp (u.norm_sq ℝ)).mul ((evs _).comp u))
lemma orbg (m x) : gr (orb p m) x=(No p/Ra (p/6))^2*∑ k,(2*Dq p (min (‖uv (p/6) x‖^2) 1)*uv (p/6) x k*ev (Y m) (uv (p/6) x)+Pq p (min (‖uv (p/6) x‖^2) 1)*ev (MvPolynomial.pderiv k (Y m)) (uv (p/6) x))^2 := by
  have u : HasFDerivAt (uv (p/6)) _ x := ((hasFDerivAt_id (𝕜:=ℝ) x).sub_const (Nu (p/6))).const_smul (Ra (p/6))⁻¹
  --> u : HasFDerivAt (uv (p / 6)) ((Ra (p / 6))⁻¹ • ContinuousLinearMap.id ℝ Space) x
  have d := (((Pqd H hp _).comp_hasFDerivAt x u.norm_sq).mul ((evf (Y m) _).hasFDerivAt.comp x u)).const_mul (No p)
  rw [gr,HasFDerivAt.fderiv (f:=orb p m) d,mul_sum];refine sum_congr rfl fun k _=>?_
  --> k : Fin 3;  x✝ : k ∈ univ
  --> ⊢ (No p • (((fun q => Pq p (min q 1)) ∘ fun x => ‖uv (p / 6) x‖ ^ 2) x • fderiv ℝ (⇑(ev (Y m))) (uv (p / 6) x) ∘SL ((Ra (p / 6))⁻¹ • ContinuousLinearMap.id ℝ Space) + (⇑(ev (Y m)) ∘ uv (p / 6)) x • Dq p (min (‖uv (p / 6) x‖ ^ 2) 1) • 2 • (innerSL ℝ) (uv (p / 6) x) ∘SL ((Ra (p / 6))⁻¹ • ContinuousLinearMap.id ℝ Space))) (e3 k) ^ 2 = (No p / Ra (p / 6)) ^ 2 * …
  simp [evd,EuclideanSpace.inner_single_right];/-> ⊢ (No p * (Pq p (min (‖uv (p / 6) x‖ ^ 2) 1) * ((Ra (p / 6))⁻¹ * …)) + No p * ((ev (Y m)) (uv (p / 6) x) * (Dq p (min (‖uv (p / 6) x‖ ^ 2) 1) * (2 * ((Ra (p / 6))⁻¹ * (uv (p / 6) x).ofLp k))))) ^ 2 = (No p / Ra (p / 6)) ^ 2 * (2 * Dq p (min (‖uv (p / 6) x‖ ^ 2) 1) * (uv (p / 6) x).ofLp k * (ev (Y m)) (uv (p / 6) x) + Pq p (min (‖uv (p / 6) x‖ ^ 2) 1) * (ev ((MvPolynomial.pderiv k) (Y m))) (uv (p / 6) x)) ^ 2 -/ ring
lemma orbz {x} (h : Ra (p/6)≤‖x-Nu (p/6)‖) (m) : orb p m x=0 ∧ gr (orb p m) x=0 := by
  have : 1≤‖uv (p/6) x‖^2 := one_le_pow₀ (by rwa [uv,norm_smul,norm_inv,Real.norm_of_nonneg (Ra0 _).le,one_le_inv_mul₀ (Ra0 _)])
  rw [orbg H hp,orb,min_eq_right this];/-> ⊢ No p * (Pq p 1 * (ev (Y m)) (uv (p / 6) x)) = 0 ∧ (No p / Ra (p / 6)) ^ 2 * ∑ k, (2 * Dq p 1 * (uv (p / 6) x).ofLp k * (ev (Y m)) (uv (p / 6) x) + Pq p 1 * (ev ((MvPolynomial.pderiv k) (Y m))) (uv (p / 6) x)) ^ 2 = 0 -/ simp [fp H hp]
lemma gap2 {r e s v} (a : 0<r) (b : r<1) (c : ‖e‖=1) (d : 0< s) (f : s<1) (g : ‖v‖=1) : ga p (pt (p/6) r e) (pt (p/6) s v)=1/(ka (p/6)*mom p 2)*Rd p r*Rd p s*Le (ls p) ⟪e,v⟫ := by
  rw [←No2 H hp,←Yadd (ls3 p) c g,mul_sum];/-> ⊢ … = ∑ i ∈ ms (ls p), No p ^ 2 * Rd p r * Rd p s * ((ev (Y i)) e * (ev (Y i)) v) -/ exact sum_congr rfl fun m h=>by rw [orbp h a b c,orbp h d f g];/-> m : Fin 9;  h : m ∈ ms (ls p)  ⊢ No p * Rd p r * (ev (Y m)) e * (No p * Rd p s * (ev (Y m)) v) = No p ^ 2 * Rd p r * Rd p s * ((ev (Y m)) e * (ev (Y m)) v) -/ ring
lemma gad (r v) (a : 0<r) (b : r<1) (c : ‖v‖=1) : ga p (pt (p/6) r v) (pt (p/6) r v)=dg p/ka (p/6)/mom p 2*RR p p r := by
  have : Le (ls p) 1=dg p := by have := ls3 p;unfold dg;/-> this : ls p < 3  ⊢ Le (ls p) 1 = 2 * ↑(ls p) + 1 -/ interval_cases ls p <;> norm_num [Le]
  rw [gap2 H hp a b c a b c,real_inner_self_eq_norm_sq,c,one_pow,this,RRe];/-> ⊢ 1 / (ka (p / 6) * mom p 2) * Rd p r * Rd p r * dg p = dg p / ka (p / 6) / mom p 2 * (Rd p r * Rd p r) -/ ring
lemma gan {x} (h : Ra (p/6)≤‖x-Nu (p/6)‖) : ∫ y,1/‖x-y‖*ga p y y ∂m3=dg p/‖x-Nu (p/6)‖ := by
  have C : Continuous fun x=>ga p x x := by unfold ga;/-> ⊢ Continuous fun x => ∑ m ∈ ms (ls p), orb p m x * orb p m x -/ fun_prop
  have z (x) (h : Ra (p/6)≤‖x-Nu (p/6)‖) : ga p x x=0 := by simp [ga,orbz H hp h]
  have := ka0 (p/6);have := (fp H hp).1
  --> this✝ : 0 < ka (p / 6);  this : 0 < mom p 2
  rw [newt _ _ C z (gad H hp) h,polr _ (fun r=>dg p/mom p 2*(r^2*RR p p r)) (cint C) z fun r v a b c=>by rw [gad H hp r v a b c];field_simp,integral_const_mul,mome];/-> ⊢ dg p / mom p 2 * mom p 2 / ‖x - Nu (p / 6)‖ = dg p / ‖x - Nu (p / 6)‖ -/ field_simp
lemma gaf {q} (hq : q<11) (h : q/6≠p/6) : ∫ y,1/‖y-Nu (q/6)‖*ga p y y ∂m3=dg p/4.228 := by
  obtain ⟨a,b⟩ := far hq hp h
  --> a : ‖Nu (q / 6) - Nu (p / 6)‖ = 4.228;  b : Ra (q / 6) + Ra (p / 6) = 4.228
  simp only [norm_sub_rev _ (Nu _)];/-> ⊢ ∫ (y : Space), 1 / ‖Nu (q / 6) - y‖ * ga p y y ∂m3 = dg p / 4.228 -/ rw [gan H hp (by linarith [Ra0 (q/6)]),a]
lemma H1e : ∑ m∈ms (ls p),((∫ x,gr (orb p m) x ∂m3)/2-∫ x,Vn x*orb p m x^2 ∂m3)=H1 p := by
  have := ka0 (p/6)
  --> this : 0 < ka (p / 6)
  have C (m) : Continuous (gr (orb p m)) := by have := (orbd H hp m).continuous_fderiv one_ne_zero;unfold gr;/-> this : Continuous (fderiv ℝ (orb p m))  ⊢ Continuous fun x => ∑ k, (fderiv ℝ (orb p m) x) (e3 k) ^ 2 -/ fun_prop
  have I (a) := imul (c1i a) (g:=fun x=>ga p x x) (by unfold ga;/-> a : Space  ⊢ Continuous fun x => ∑ m ∈ ms (ls p), orb p m x * orb p m x -/ fun_prop)
  --> I : ∀ (a : Space), Integrable (fun x => 1 / ‖x - a‖ * ga p x x) m3
  have K : ∫ x,∑ m∈ms (ls p),gr (orb p m) x ∂m3=dg p/mom p 2/Ra (p/6)^2*kin p := by
    rw [←kine,←integral_const_mul];refine polr (p/6) _ cint (fun x h=>by simp [orbz H hp h]) fun r v a b c=>?_
    --> r : ℝ;  v : Space;  a : 0 < r;  b : r < 1;  c : ‖v‖ = 1
    --> ⊢ ka (p / 6) * (r ^ 2 * ∑ m ∈ ms (ls p), gr (orb p m) (pt (p / 6) r v)) = dg p / mom p 2 / Ra (p / 6) ^ 2 * ((r ^ 2) ^ ls p * ((2 * Dq p (r ^ 2) * r ^ 2 + ↑(ls p) * Pq p (r ^ 2)) ^ 2 + ↑(ls p) * (↑(ls p) + 1) * Pq p (r ^ 2) ^ 2))
    have e := Ygr (ls3 p) (r•v)
    --> e : ∀ (A B : ℝ), ‖r • v‖ ^ 2 * ∑ m ∈ ms (ls p), ∑ k, (A * (r • v).ofLp k * (ev (Y m)) (r • v) + B * (ev ((MvPolynomial.pderiv k) (Y m))) (r • v)) ^ 2 = (2 * ↑(ls p) + 1) * (‖r • v‖ ^ 2) ^ ls p * ((A * ‖r • v‖ ^ 2 + ↑(ls p) * B) ^ 2 + ↑(ls p) * (↑(ls p) + 1) * B ^ 2)
    simp only [orbg H hp,uvp,nrv c,mr1 a b,←mul_sum] at e ⊢
    --> e : ∀ (A B : ℝ), r ^ 2 * ∑ x ∈ ms (ls p), ∑ x_1, (A * (r • v).ofLp x_1 * (ev (Y x)) (r • v) + B * (ev ((MvPolynomial.pderiv x_1) (Y x))) (r • v)) ^ 2 = (2 * ↑(ls p) + 1) * (r ^ 2) ^ ls p * ((A * r ^ 2 + ↑(ls p) * B) ^ 2 + ↑(ls p) * (↑(ls p) + 1) * B ^ 2)
    --> ⊢ ka (p / 6) * (r ^ 2 * ((No p / Ra (p / 6)) ^ 2 * ∑ i ∈ ms (ls p), ∑ x, (2 * Dq p (r ^ 2) * (r • v).ofLp x * (ev (Y i)) (r • v) + Pq p (r ^ 2) * (ev ((MvPolynomial.pderiv x) (Y i))) (r • v)) ^ 2)) = …
    rw [mul_left_comm (r^2),e,div_pow,No2 H hp,dg];/-> ⊢ ka (p / 6) * (1 / (ka (p / 6) * mom p 2) / Ra (p / 6) ^ 2 * ((2 * ↑(ls p) + 1) * (r ^ 2) ^ ls p * …)) = (2 * ↑(ls p) + 1) / mom p 2 / Ra (p / 6) ^ 2 * ((r ^ 2) ^ ls p * ((2 * Dq p (r ^ 2) * r ^ 2 + ↑(ls p) * Pq p (r ^ 2)) ^ 2 + ↑(ls p) * (↑(ls p) + 1) * Pq p (r ^ 2) ^ 2)) -/ field_simp
  have V : ∫ x,1/‖x-Nu (p/6)‖*ga p x x ∂m3=dg p/mom p 2/Ra (p/6)*mom p 1 := by
    rw [←mome p 1,←integral_const_mul];refine polr (p/6) _ (I _) (fun x h=>by simp [ga,orbz H hp h]) fun r v a b c=>?_
    --> r : ℝ;  v : Space;  a : 0 < r;  b : r < 1;  c : ‖v‖ = 1
    --> ⊢ ka (p / 6) * (r ^ 2 * (1 / ‖pt (p / 6) r v - Nu (p / 6)‖ * ga p (pt (p / 6) r v) (pt (p / 6) r v))) = dg p / mom p 2 / Ra (p / 6) * (r ^ 1 * RR p p r)
    rw [gad H hp r v a b c,ptn _ a c];/-> ⊢ ka (p / 6) * (r ^ 2 * (1 / (Ra (p / 6) * r) * (dg p / ka (p / 6) / mom p 2 * RR p p r))) = … -/ field_simp
  have W := gaf H hp (q:=(1-p/6)*6) (by omega) (by omega)
  --> W : ∫ (y : Space), 1 / ‖y - Nu ((1 - p / 6) * 6 / 6)‖ * ga p y y ∂m3 = dg p / 4.228
  rw [Nat.mul_div_cancel _ (by norm_num)] at W
  --> W : ∫ (y : Space), 1 / ‖y - Nu (1 - p / 6)‖ * ga p y y ∂m3 = dg p / 4.228
  have e (x) : ∑ m∈ms (ls p),Vn x*orb p m x^2=Z (p/6)*(1/‖x-Nu (p/6)‖*ga p x x)+Z (1-p/6)*(1/‖x-Nu (1-p/6)‖*ga p x x) := by
    rw [←mul_sum];simp only [sq];rw [←ga]
    --> ⊢ Vn x * ga p x x = …
    obtain h|h : p/6=0 ∨ p/6=1 := by omega
    all_goals simp only [h,Vn,Nat.sub_self,Nat.sub_zero];ring
  rw [sum_sub_distrib,←sum_div,←integral_finset_sum _ fun _ _=>cint,←integral_finset_sum _ fun _ _=>imul Vni,K]
  --> ⊢ dg p / mom p 2 / Ra (p / 6) ^ 2 * kin p / 2 - ∫ (a : Space), ∑ i ∈ ms (ls p), Vn a * orb p i a ^ 2 ∂m3 = H1 p
  simp only [e];rw [integral_add ((I _).const_mul _) ((I _).const_mul _),integral_const_mul,integral_const_mul,V,W,H1];/-> ⊢ … - (Z (p / 6) * (dg p / mom p 2 / Ra (p / 6) * mom p 1) + Z (1 - p / 6) * (dg p / 4.228)) = dg p * (kin p / mom p 2 / Ra (p / 6) ^ 2 / 2 - Z (p / 6) * (mom p 1 / mom p 2 / Ra (p / 6)) - Z (1 - p / 6) / 4.228) -/ ring
variable {q : ℕ} (hq : q<11)
include hq
lemma JJe : Cb (fun x y=>ga p x x*ga q y y)=JJ p q := by
  unfold JJ;split_ifs with h
  --> h : p / 6 = q / 6
  --> ⊢ (Cb fun x y => ga p x x * ga q y y) = dg p * dg q * ((sl p p q q 0 + sl q q p p 0) / mom p 2 / mom q 2 / Ra (p / 6))
  · rw [Cbp (p/6) (co 0 0) _ (RR p p) (RR q q) (dg p*dg q/mom p 2/mom q 2) (by unfold ga;fun_prop) (RRc _ _) (RRc _ _) (fun x y k=>by simp [ga,orbz H hp k,orbz H hq (h ▸ k)])]
    --> ⊢ (RI (co 0 0) (RR p p) (RR q q) + RI (co 0 0) (RR q q) (RR p p)) * (dg p * dg q / mom p 2 / mom q 2) / Ra (p / 6) = …
    · have e (p q) : RI (co 0 0) (RR p p) (RR q q)=∑ k∈range 5,co 0 0 k*sl p p q q k := RIp ..
      simp [e,co];/-> ⊢ (sl p p q q 0 + sl q q p p 0) * (dg p * dg q / mom p 2 / mom q 2) / Ra (p / 6) = … -/ ring
    --> ⊢ ∀ (r : ℝ) (e : Space) (s : ℝ) (v : Space), 0 < r → r < 1 → ‖e‖ = 1 → 0 < s → s < 1 → ‖v‖ = 1 → ga p (pt (p / 6) r e) (pt (p / 6) r e) * ga q (pt (p / 6) s v) (pt (p / 6) s v) = RR p p r * RR q q s * (dg p * dg q / mom p 2 / mom q 2 / ka (p / 6) ^ 2) * LG (co 0 0) ⟪e, v⟫
    intro r e s v a b c d f g
    --> r : ℝ;  e : Space;  s : ℝ;  v : Space;  a : 0 < r;  b : r < 1;  c : ‖e‖ = 1;  d : 0 < s;  f : s < 1
    --> g : ‖v‖ = 1
    rw [gad H hp r e a b c,h,gad H hq s v d f g,LG0];/-> ⊢ dg p / ka (q / 6) / mom p 2 * RR p p r * (dg q / ka (q / 6) / mom q 2 * RR q q s) = RR p p r * RR q q s * (dg p * dg q / mom p 2 / mom q 2 / ka (q / 6) ^ 2) * 1 -/ ring
  --> h : ¬p / 6 = q / 6  ⊢ (Cb fun x y => ga p x x * ga q y y) = dg p * dg q * (1 / 4.228)
  rw [Cb,integral_prod _ (imul c2i (by unfold ga;/-> ⊢ Continuous fun p_1 => (∑ m ∈ ms (ls p), orb p m p_1.1 * orb p m p_1.1) * ∑ m ∈ ms (ls q), orb q m p_1.2 * orb q m p_1.2 -/ fun_prop))]
  --> ⊢ ∫ (x : Space), ∫ (y : Space), 1 / ‖(x, y).1 - (x, y).2‖ * (ga p (x, y).1 (x, y).1 * ga q (x, y).2 (x, y).2) ∂m3 ∂m3 = dg p * dg q * (1 / 4.228)
  have e (x) : ∫ y,1/‖x-y‖*(ga p x x*ga q y y) ∂m3=dg q*(1/‖x-Nu (q/6)‖*ga p x x) := by
    rcases far2 hp hq h x with k|k
    --> k : Ra (p / 6) ≤ ‖x - Nu (p / 6)‖
    · simp [ga,orbz H hp k]
    --> k : Ra (q / 6) ≤ ‖x - Nu (q / 6)‖
    simp only [mul_left_comm _ (ga p x x)];rw [integral_const_mul,gan H hq k];/-> ⊢ ga p x x * (dg q / ‖x - Nu (q / 6)‖) = dg q * (1 / ‖x - Nu (q / 6)‖ * ga p x x) -/ ring
  simp only [e];rw [integral_const_mul,gaf H hp hq (Ne.symm h)];/-> ⊢ dg q * (dg p / 4.228) = dg p * dg q * (1 / 4.228) -/ ring
lemma KKe : Cb (fun x y=>ga p x y*ga q x y)=KK p q := by
  unfold KK;split_ifs with h
  --> h : p / 6 = q / 6
  --> ⊢ (Cb fun x y => ga p x y * ga q x y) = (2 * ∑ k ∈ range 5, if co (ls p) (ls q) k = 0 then 0 else co (ls p) (ls q) k * sl p q p q k) / mom p 2 / mom q 2 / Ra (p / 6)
  · rw [Cbp (p/6) (co (ls p) (ls q)) _ (RR p q) (RR p q) (1/mom p 2/mom q 2) (by unfold ga;fun_prop) (RRc _ _) (RRc _ _) (fun x y k=>by simp [ga,orbz H hp k])]
    --> ⊢ (RI (co (ls p) (ls q)) (RR p q) (RR p q) + RI (co (ls p) (ls q)) (RR p q) (RR p q)) * (1 / mom p 2 / mom q 2) / Ra (p / 6) = …
    · have e (c) : RI c (RR p q) (RR p q)=∑ k∈range 5,c k*sl p q p q k := RIp ..
      have z (a b : ℝ) : (if a=0 then 0 else a*b)=a*b := by split_ifs with h <;> simp [h]
      simp only [e,z];/-> ⊢ (∑ k ∈ range 5, co (ls p) (ls q) k * sl p q p q k + ∑ k ∈ range 5, co (ls p) (ls q) k * sl p q p q k) * (1 / mom p 2 / mom q 2) / Ra (p / 6) = (2 * ∑ k ∈ range 5, co (ls p) (ls q) k * sl p q p q k) / mom p 2 / mom q 2 / Ra (p / 6) -/ ring
    --> ⊢ ∀ (r : ℝ) (e : Space) (s : ℝ) (v : Space), 0 < r → r < 1 → ‖e‖ = 1 → 0 < s → s < 1 → ‖v‖ = 1 → ga p (pt (p / 6) r e) (pt (p / 6) s v) * ga q (pt (p / 6) r e) (pt (p / 6) s v) = RR p q r * RR p q s * (1 / mom p 2 / mom q 2 / ka (p / 6) ^ 2) * LG (co (ls p) (ls q)) ⟪e, v⟫
    intro r e s v a b c d f g
    --> r : ℝ;  e : Space;  s : ℝ;  v : Space;  a : 0 < r;  b : r < 1;  c : ‖e‖ = 1;  d : 0 < s;  f : s < 1
    --> g : ‖v‖ = 1
    have L (t) : LG (co (ls p) (ls q)) t=Le (ls p) t*Le (ls q) t := by
      have := ls3 p;have := ls3 q
      --> this✝ : ls p < 3;  this : ls q < 3
      interval_cases ls p <;> interval_cases ls q <;> simp only [LG,sum_range_succ] <;> norm_num [co,Le] <;> ring
    rw [gap2 H hp a b c d f g,h,gap2 H hq a b c d f g,L,RRe,RRe];/-> ⊢ 1 / (ka (q / 6) * mom p 2) * Rd p r * Rd p s * Le (ls p) ⟪e, v⟫ * (1 / (ka (q / 6) * mom q 2) * Rd q r * Rd q s * Le (ls q) ⟪e, v⟫) = Rd p r * Rd q r * (Rd p s * Rd q s) * (1 / mom p 2 / mom q 2 / ka (q / 6) ^ 2) * (Le (ls p) ⟪e, v⟫ * Le (ls q) ⟪e, v⟫) -/ ring
  --> h : ¬p / 6 = q / 6  ⊢ (Cb fun x y => ga p x y * ga q x y) = 0
  have e (x y) : ga p x y*ga q x y=0 := by
    rcases far2 hp hq h x with k|k
    --> k : Ra (p / 6) ≤ ‖x - Nu (p / 6)‖
    · simp [ga,orbz H hp k]
    --> k : Ra (q / 6) ≤ ‖x - Nu (q / 6)‖
    · simp [ga,orbz H hq k]
  simp [e,Cb]
lemma orbo {m n} (a : m∈ms (ls p)) (b : n∈ms (ls q)) : ∫ x,orb p m x*orb q n x ∂m3=if p=q ∧ m=n then 1 else 0 := by
  by_cases h : p/6=q/6
  swap
  --> h : ¬p / 6 = q / 6
  · rw [if_neg (by omega)];refine integral_eq_zero_of_ae (.of_forall fun x=>?_)
    --> x : Space  ⊢ (fun x => orb p m x * orb q n x) x = 0 x
    rcases far2 hp hq h x with k|k
    --> k : Ra (p / 6) ≤ ‖x - Nu (p / 6)‖
    · simp [orbz H hp k]
    --> k : Ra (q / 6) ≤ ‖x - Nu (q / 6)‖
    · simp [orbz H hq k]
  --> h : p / 6 = q / 6
  rw [pol (p/6) cint fun x k=>by simp [orbz H hp k],m0c (g:=fun r=>No p*No q*⟪TP (Y m),TP (Y n)⟫*(r^2*RR p q r)) fun r c d=>by
    --> r : ℝ;  c : 0 < r;  d : r < 1
    --> ⊢ r ^ 2 * ∫ (v : Space), orb p m (pt (p / 6) r v) * orb q n (pt (p / 6) r v) ∂sg = No p * No q * ⟪TP (Y m), TP (Y n)⟫ * (r ^ 2 * RR p q r)
    simp only [TPi,←integral_const_mul,←integral_mul_const];/-> ⊢ ∫ (a : Space), r ^ 2 * (orb p m (pt (p / 6) r a) * orb q n (pt (p / 6) r a)) ∂sg = ∫ (a : Space), No p * No q * ((ev (Y m)) a * (ev (Y n)) a) * (r ^ 2 * RR p q r) ∂sg -/ exact sgc fun v e=>by rw [orbp a c d e,h,orbp b c d e,RRe];/-> v : Space;  e : ‖v‖ = 1  ⊢ r ^ 2 * (No p * Rd p r * (ev (Y m)) v * (No q * Rd q r * (ev (Y n)) v)) = No p * No q * ((ev (Y m)) v * (ev (Y n)) v) * (r ^ 2 * (Rd p r * Rd q r)) -/ ring]
  --> ⊢ ka (p / 6) * ∫ (r : ℝ), No p * No q * ⟪TP (Y m), TP (Y n)⟫ * (r ^ 2 * RR p q r) ∂m0 = if p = q ∧ m = n then 1 else 0
  rw [integral_const_mul,orthonormal_iff_ite.1 Yo]
  --> ⊢ ka (p / 6) * ((No p * No q * if m = n then 1 else 0) * ∫ (a : ℝ), a ^ 2 * RR p q a ∂m0) = if p = q ∧ m = n then 1 else 0
  by_cases e : m=n
  swap
  --> e : ¬m = n
  · simp [e]
  --> e : m = n
  by_cases k : p=q
  --> k : p = q
  · subst k;have := ka0 (p/6);have := (fp H hp).1
    --> hq : p < 11;  b : n ∈ ms (ls p);  h : p / 6 = p / 6;  this✝ : 0 < ka (p / 6);  this : 0 < mom p 2
    --> ⊢ ka (p / 6) * ((No p * No p * if m = n then 1 else 0) * ∫ (a : ℝ), a ^ 2 * RR p p a ∂m0) = if p = p ∧ m = n then 1 else 0
    simp only [e,and_self,if_true,mome,←sq,No2 H hp];/-> ⊢ ka (p / 6) * (1 / (ka (p / 6) * mom p 2) * 1 * mom p 2) = 1 -/ field_simp
  --> k : ¬p = q
  have l : ls p=ls q := by rw [←(mem_filter.1 a).2,←(mem_filter.1 b).2,e]
  have z := H.2.2.2.2.2.2.2.2.2.2.2.1 p hp q hq
  --> z : p = q ∨ p / 6 ≠ q / 6 ∨ ls p ≠ ls q ∨ ∑ n ∈ range 800, cv p q n * wi (ls p + n) = 0
  simp only [k,h,l,ne_eq,not_true_eq_false,false_or] at z
  --> z : ∑ x ∈ range 800, cv p q x * wi (ls q + x) = 0
  obtain ⟨w0,w⟩ := H.2.2.2.2.2.2.2.2.2.2.1
  --> w0 : 0 < wi 0;  w : ∀ i < 802, wi i * (2 * ↑i + 3) = 3 * wi 0
  have : ∫ r,r^2*RR p q r ∂m0=(∑ i∈range 800,cv p q i*wi (ls q+i))/(3*wi 0) := by
    simp only [RR,mul_sum,mul_left_comm (_^2),←pow_add,m0p,sum_div];refine sum_congr rfl fun i hi=>?_
    --> i : ℕ;  hi : i ∈ range 800
    --> ⊢ cv p q i / (↑(2 + ee p q i) + 1) = cv p q i * wi (ls q + i) / (3 * wi 0)
    rw [div_eq_div_iff (Nat.cast_add_one_ne_zero _) (mul_ne_zero three_ne_zero w0.ne'),←w (ls q+i) (by have := ls3 q;have := mem_range.1 hi;omega),ee,l];push_cast;/-> ⊢ cv p q i * (wi (ls q + i) * (2 * (↑(ls q) + ↑i) + 3)) = cv p q i * wi (ls q + i) * (2 + (↑(ls q) + ↑(ls q) + 2 * ↑i) + 1) -/ ring
  rw [this,z];/-> ⊢ ka (p / 6) * ((No p * No q * if m = n then 1 else 0) * (0 / (3 * wi 0))) = if p = q ∧ m = n then 1 else 0 -/ simp [k]
end
def ix : Fin 41 → ℕ×Fin 9 := ![(0, 0), (1, 0), (2, 0), (3, 1), (3, 2), (3, 3), (4, 1), (4, 2), (4, 3), (5, 4), (5, 5), (5, 6), (5, 7), (5, 8), (6, 0), (7, 0), (8, 0), (9, 1), (9, 2), (9, 3), (10, 1), (10, 2), (10, 3), (0, 0), (1, 0), (2, 0), (3, 1), (3, 2), (3, 3), (4, 1), (4, 2), (4, 3), (6, 0), (7, 0), (8, 0), (9, 1), (9, 2), (9, 3), (10, 1), (10, 2), (10, 3)]
lemma ix1 : ∀ i,(ix i).1<11 ∧ (ix i).2∈ms (ls (ix i).1) := by decide +kernel
lemma ix2 : ∀ i j : Fin 41,(i.val<23 ↔ j.val<23) → ((ix i).1=(ix j).1 ∧ (ix i).2=(ix j).2 ↔ i=j) := by decide +kernel
lemma ixs (F : Bool → ℕ → Fin 9 → ℝ) : ∑ i : Fin 41,F (decide (i.val<23)) (ix i).1 (ix i).2=∑ p∈range 11,(∑ m∈ms (ls p),F true p m+oc p*∑ m∈ms (ls p),F false p m) := by
  simp only [ix,Fin.sum_univ_succ,Matrix.cons_val_succ,Matrix.cons_val_zero,Fin.val_succ,Fin.val_zero,sum_range_succ]
  simp [ls,oc,ms0];ring
lemma Cbs (S T : Finset (Fin 9)) (f g : Fin 9 → Space → Space → ℝ) (h : ∀ m n,Continuous fun p : Space×Space=>f m p.1 p.2*g n p.1 p.2) : ∑ m∈S,∑ n∈T,Cb (fun x y=>f m x y*g n x y)=Cb fun x y=>(∑ m∈S,f m x y)*∑ n∈T,g n x y := by
  simp only [sum_mul_sum];simp only [←sum_product',Cb,mul_sum];/-> ⊢ ∑ x ∈ S ×ˢ T, ∫ (p : Space × Space), 1 / ‖p.1 - p.2‖ * (f x.1 p.1 p.2 * g x.2 p.1 p.2) ∂m3.prod m3 = ∫ (p : Space × Space), ∑ i ∈ S ×ˢ T, 1 / ‖p.1 - p.2‖ * (f i.1 p.1 p.2 * g i.2 p.1 p.2) ∂m3.prod m3 -/ exact (integral_finset_sum _ fun _ _=>imul c2i (h _ _)).symm
lemma upper (H : Facts) {U} (h : EU<U) : ∃ F,(Mo 41 23).IsState F ∧ (Mo 41 23).energy F<U := by
  let f (i) := orb (ix i).1 (ix i).2
  have d (i) : ContDiff ℝ 1 (f i) := orbd H (ix1 i).1 _
  have c (i) := (d i).continuous
  --> c : ∀ (i : Fin 41), Continuous (f i)
  have o (a b : Fin 41) (h : a.val<23 ↔ b.val<23) : ∫ x,f a x*f b x ∂m3=if a=b then 1 else 0 := by
    simpa only [ix2 a b h] using orbo H (ix1 a).1 (ix1 b).1 (ix1 a).2 (ix1 b).2
  have g (n u) : (0:ℝ)<(GP n u).card := Nat.cast_pos.2 (card_pos.2 ⟨1,by simp [GPm]⟩)
  refine trial d (fun a x y u v=>breg (a:=(ix a).1/6) ?_) (by rw [Sdn c o 0];exact g _ _) ?_
  --> a : Fin 41;  x y : Space;  u : f a y ≠ 0;  v : ‖x - y‖ ≤ 1e-2
  --> ⊢ ‖x - Nu ((ix a).1 / 6)‖ ≤ Ra ((ix a).1 / 6) + 1e-2
  · have := not_le.1 fun k=>u (orbz H (ix1 a).1 k _).1
    --> this : ‖y - Nu ((ix a).1 / 6)‖ < Ra ((ix a).1 / 6)
    linarith [norm_sub_le_norm_sub_add_norm_sub x y (Nu ((ix a).1/6))]
  --> ⊢ EN 23 (Sd 23 f) < (∫ (x : Fin 41 → Space), Sd 23 f x ^ 2 ∂PM m3 41) * U
  rw [Sdn c o 0,SdE c o d 0];refine mul_lt_mul_of_pos_left (lt_of_eq_of_lt ?_ h) (g _ _)
  --> ⊢ 408 / 4.228 + ∑ a, ((∫ (x : Space), gr (f a) x ∂m3) / 2 - ∫ (x : Space), Vn x * f a x ^ 2 ∂m3) + (∑ a, ∑ b, W2 23 f a b) / 2 = EU
  unfold EU;refine congrArg₂ (fun a b : ℝ=>408/4.228+a+b/2) ?_ ?_
  --> ⊢ … = ∑ p ∈ range 11, (1 + oc p) * H1 p
  · refine (ixs fun _ p m=>(∫ x,gr (orb p m) x ∂m3)/2-∫ x,Vn x*orb p m x^2 ∂m3).trans (sum_congr rfl fun p hp=>?_)
    --> p : ℕ;  hp : p ∈ range 11
    --> ⊢ ∑ m ∈ ms (ls p), ((∫ (x : Space), gr (orb p m) x ∂m3) / 2 - ∫ (x : Space), Vn x * orb p m x ^ 2 ∂m3) + oc p * ∑ m ∈ ms (ls p), ((∫ (x : Space), gr (orb p m) x ∂m3) / 2 - ∫ (x : Space), Vn x * orb p m x ^ 2 ∂m3) = (1 + oc p) * H1 p
    rw [H1e H (mem_range.1 hp)];/-> ⊢ H1 p + oc p * H1 p = (1 + oc p) * H1 p -/ ring
  --> ⊢ ∑ a, ∑ b, W2 23 f a b = ∑ p ∈ range 11, ∑ q ∈ range 11, ((1 + oc p) * (1 + oc q) * JJ p q - (1 + oc p * oc q) * KK p q)
  obtain ⟨W,hW⟩ : ∃ W : Bool → ℕ → Fin 9 → Bool → ℕ → Fin 9 → ℝ,∀ a p m b q n,W a p m b q n=Cb (fun x y=>(orb p m x*orb p m x)*(orb q n y*orb q n y))-(if a=b then 1 else 0)*Cb (fun x y=>(orb p m x*orb p m y)*(orb q n x*orb q n y)) := ⟨_,fun _ _ _ _ _ _=>rfl⟩
  refine Eq.trans (by simp only [hW,W2,f,decide_eq_decide,ite_mul,one_mul,zero_mul]) ((ixs fun a p m=>∑ j : Fin 41,W a p m (decide (j.val<23)) (ix j).1 (ix j).2).trans (sum_congr rfl fun p hp=>?_))
  --> p : ℕ;  hp : p ∈ range 11
  --> ⊢ ∑ m ∈ ms (ls p), ∑ j, W true p m (decide (↑j < 23)) (ix j).1 (ix j).2 + oc p * ∑ m ∈ ms (ls p), ∑ j, W false p m (decide (↑j < 23)) (ix j).1 (ix j).2 = …
  simp only [ixs];rw [sum_comm,sum_comm (t:=range 11),mul_sum,←sum_add_distrib];refine sum_congr rfl fun q hq=>?_
  --> q : ℕ;  hq : q ∈ range 11
  --> ⊢ ∑ x ∈ ms (ls p), (∑ m ∈ ms (ls q), W true p x true q m + oc q * ∑ m ∈ ms (ls q), W true p x false q m) + oc p * ∑ x ∈ ms (ls p), (∑ m ∈ ms (ls q), W false p x true q m + oc q * ∑ m ∈ ms (ls q), W false p x false q m) = (1 + oc p) * (1 + oc q) * JJ p q - (1 + oc p * oc q) * KK p q
  rw [mem_range] at hp hq
  --> hp : p < 11;  hq : q < 11
  have e (a b) : ∑ m∈ms (ls p),∑ n∈ms (ls q),W a p m b q n=JJ p q-(if a=b then 1 else 0)*KK p q := by
    simp only [hW,sum_sub_distrib,←mul_sum];rw [Cbs _ _ _ _ (by intros;fun_prop),Cbs _ _ _ _ (by intros;fun_prop),←JJe H hp hq,←KKe H hp hq];/-> ⊢ ((Cb fun x y => (∑ m ∈ ms (ls p), orb p m x * orb p m x) * ∑ n ∈ ms (ls q), orb q n y * orb q n y) - (if a = b then 1 else 0) * Cb fun x y => (∑ m ∈ ms (ls p), orb p m x * orb p m y) * ∑ n ∈ ms (ls q), orb q n x * orb q n y) = (Cb fun x y => ga p x x * ga q y y) - (if a = b then 1 else 0) * Cb fun x y => ga p x y * ga q x y -/ rfl
  simp only [sum_add_distrib,←mul_sum,e];simp;/-> ⊢ JJ p q - KK p q + oc q * JJ p q + oc p * (JJ p q + oc q * (JJ p q - KK p q)) = … -/ ring
end
theorem main : Facts → Claim (-1588.08956) ∧ ¬Claim (-1493.64193) := by
  intro H
  --> H : Facts
  obtain ⟨f,a,b⟩ := upper H (U:= -1493.64193) H.2.2.2.2.2.2.2.2.2.2.2.2.2.1
  --> f : (Fin 41 → Space) → ℝ;  a : (Mo 41 23).IsState f;  b : (Mo 41 23).energy f < -1493.64193
  obtain ⟨c,d⟩ := final H a b
  --> c : Numerics.C0 + 41 * Numerics.mu - 0.2 * (Numerics.BB + 2e-3) - 0.1 * Real.log 42 ≤ quantity
  --> d : quantity < -1493.64193
  exact ⟨le_trans H.2.2.2.2.2.2.2.2.2.1 c,not_le.2 d⟩
```
